# The shift of BeBH₃²⁺ in a plasma: bounds proved in Lean

## Problem

I want rigorous lower and upper bounds on the change in the ground-state energy of the cluster BeBH₃²⁺ when it is put in a plasma, in hartree. Between every two charges, 1/r becomes exp(−μr)/r, as in Debye's theory, with μ = 0.0071 per bohr. The change is the energy with this screening minus that without it. Otherwise the Hamiltonian is the nonrelativistic Coulomb one, with fixed point nuclei, and the energy includes their repulsion. The Lean file below gives their positions in bohr.

## Result

The exact value is between 0.1673400 and 0.1778411. The bounds differ by 5.9% of the upper one.

## The claim in Lean 4

```lean
import Mathlib

open MeasureTheory

abbrev Space := EuclideanSpace ℝ (Fin 3)

/-- `N` quantum particles: their masses, their potential energy, and a condition on their wave function. -/
structure Particles (N : ℕ) where
  mass : Fin N → ℝ
  potential : (Fin N → Space) → ℝ
  Allowed : ((Fin N → Space) → ℝ) → Prop

def Particles.IsState {N : ℕ} (S : Particles N) (ψ : (Fin N → Space) → ℝ) : Prop :=
  ContDiff ℝ (⊤ : ℕ∞) ψ ∧ HasCompactSupport ψ ∧ S.Allowed ψ ∧ ∫ x, ψ x ^ 2 = 1

noncomputable def kinetic {N : ℕ} (mass : Fin N → ℝ) (ψ : (Fin N → Space) → ℝ)
    (x : Fin N → Space) : ℝ :=
  ∑ i, ∑ k, fderiv ℝ ψ x (Pi.single i (EuclideanSpace.single k 1)) ^ 2 / (2 * mass i)

noncomputable def Particles.energy {N : ℕ} (S : Particles N) (ψ : (Fin N → Space) → ℝ) : ℝ :=
  ∫ x, (kinetic S.mass ψ x + S.potential x * ψ x ^ 2)

noncomputable def Particles.groundEnergy {N : ℕ} (S : Particles N) : ℝ :=
  sInf (S.energy '' {ψ | S.IsState ψ})

/-- The Pauli principle for electrons, of which the first `up` have spin up and the rest spin down. -/
def Pauli {N : ℕ} (up : ℕ) (ψ : (Fin N → Space) → ℝ) : Prop :=
  ∀ i j : Fin N, i ≠ j → (i.val < up ↔ j.val < up) → ∀ x, ψ (x ∘ Equiv.swap i j) = -ψ x

/-- The Coulomb energy of electrons at `x`, among nuclei given as (charge, position). -/
noncomputable def coulomb {N : ℕ} (nuclei : List (ℝ × Space)) (x : Fin N → Space) : ℝ :=
  ∑ i, ((∑ j ∈ Finset.Iio i, 1 / ‖x i - x j‖) - (nuclei.map fun n => n.1 / ‖x i - n.2‖).sum)

/-- The Coulomb repulsion of the nuclei, with each pair counted once. -/
noncomputable def nuclearRepulsion : List (ℝ × Space) → ℝ
  | [] => 0
  | n :: rest => (rest.map fun m => n.1 * m.1 / ‖n.2 - m.2‖).sum + nuclearRepulsion rest

/-- `N` electrons, `up` of them with spin up, among fixed nuclei. -/
noncomputable def molecule (N up : ℕ) (nuclei : List (ℝ × Space)) : Particles N where
  mass _ := 1
  potential x := coulomb nuclei x + nuclearRepulsion nuclei
  Allowed := Pauli up

/-- The same particles, with a further condition on their wave function. -/
def Particles.restrict {N : ℕ} (S : Particles N) (P : ((Fin N → Space) → ℝ) → Prop) : Particles N :=
  { S with Allowed := fun ψ => S.Allowed ψ ∧ P ψ }

/-- The same particles, with `V` added to their potential energy. -/
def Particles.perturb {N : ℕ} (S : Particles N) (V : (Fin N → Space) → ℝ) : Particles N :=
  { S with potential := fun x => S.potential x + V x }

/-- The energy levels, by the min-max principle. They are counted from 0, with multiplicity. -/
noncomputable def Particles.level {N : ℕ} (S : Particles N) (k : ℕ) : ℝ :=
  sInf {E | ∃ ψ : Fin (k + 1) → (Fin N → Space) → ℝ, ∀ c : Fin (k + 1) → ℝ, ∑ a, c a ^ 2 = 1 →
    S.IsState (∑ a, c a • ψ a) ∧ S.energy (∑ a, c a • ψ a) ≤ E}

noncomputable def mean {N : ℕ} (f ψ : (Fin N → Space) → ℝ) : ℝ :=
  ∫ x, f x * ψ x ^ 2

/-- The value of `A` in the ground state, or its least value if there are several: the lower limit of
`A ψ` as the energy of `ψ` tends to the lowest. -/
noncomputable def Particles.groundValue {N : ℕ} (S : Particles N) (A : ((Fin N → Space) → ℝ) → ℝ) : ℝ :=
  sSup {a | ∃ ε > 0, ∀ ψ, S.IsState ψ → S.energy ψ ≤ S.groundEnergy + ε → a ≤ A ψ}

/-- The repulsion of the nuclei, if two unit charges a distance `r` apart have the energy `v r`. -/
noncomputable def screenedRepulsion (v : ℝ → ℝ) : List (ℝ × Space) → ℝ
  | [] => 0
  | n :: rest => (rest.map fun m => n.1 * m.1 * v ‖n.2 - m.2‖).sum + screenedRepulsion v rest

/-- `molecule`, with `v r` in place of every `1 / r`. -/
noncomputable def screened (v : ℝ → ℝ) (N up : ℕ) (nuclei : List (ℝ × Space)) : Particles N where
  mass _ := 1
  potential x := screenedRepulsion v nuclei +
    ∑ i, ((∑ j ∈ Finset.Iio i, v ‖x i - x j‖) - (nuclei.map fun n => n.1 * v ‖x i - n.2‖).sum)
  Allowed := Pauli up

noncomputable def nuclei : List (ℝ × Space) :=
  [(5, !₂[0, 0, -0.792]), (4, !₂[0, 0, 2.772]), (1, !₂[0, 2.04, -1.971]),
   (1, !₂[0, -2.04, -1.971]), (1, !₂[0, 0, -3.186])]

noncomputable def quantity : ℝ :=
  (screened (fun r => Real.exp (-0.0071 * r) / r) 10 5 nuclei).groundEnergy -
    (molecule 10 5 nuclei).groundEnergy

def Claim (bound : ℝ) : Prop :=
  bound ≤ quantity
```

## Numerical facts

These assertions were checked in ball arithmetic. The proof assumes them, as the proposition `Facts` about exact real numbers, with their definitions in the namespace `Numerics`. A body of `...` stands for an array in the certificate.

```python
bits = 128
def size() -> Nat: ...
def NP() -> Nat: ...
def NK() -> Nat: ...
def NW() -> Nat: ...
def NF() -> Nat: ...
def R(i: Nat) -> Real: ...
def knot(p: Nat, k: Nat) -> Real: ...
def coef(p: Nat, k: Nat) -> Real: ...
def base(p: Nat) -> Real: ...
def top(p: Nat) -> Nat: ...
def wave(a: Nat, k: Nat) -> Nat: ...
def box(p: Nat) -> Real: ...
def lam1(p: Nat) -> Real: ...
def lam2(p: Nat, s: Nat, j: Nat) -> Real: ...
def tt(p: Nat, s: Nat, j: Nat) -> Real: ...
def bb(p: Nat, s: Nat, j: Nat) -> Real: ...
def dip(i: Nat, k: Nat) -> Real: ...
def theta(i: Nat, p: Nat) -> Real: ...
def fe(w: Nat, l: Nat, i: Nat, m: Nat) -> Real: ...
def uu(w: Nat, k: Nat, i: Nat) -> Real: ...
def cc(w: Nat) -> Real: ...
nc = size()
mu = 0.0071
eps = 0.000000000000001
eta = 0.000000000000000000000000000001
big = real(1000000)

# Radial cells; the last one is unbounded.
assert 0 < nc and R(0) == 0 and R(nc) == big and all(0 <= R(i) and R(i) < R(i+1) and R(i) < big for i in range(nc))
def vv(d: Real) -> Real:
    return exp(-mu*d)/d
def ee(d: Real) -> Real:
    return vv(d) - 1/d + mu
def vL(d: Real) -> Real:
    return 0 if big <= d else vv(d)
def eU(d: Real) -> Real:
    return mu if big <= d else ee(d)
def gap(a: Real, b: Real, c: Real, d: Real) -> Real:
    return max(0, max(a-d, c-b))
def iM(b: Real, d: Real) -> Real:
    return 0 if big <= d else 1/(max(b, d)+eps)
def w2(x: Real) -> Real:
    return (log(1+x)-log(1-x))/(2*x) - 1 - x**2/3
def eL(a: Real, b: Real, c: Real, d: Real) -> Real:
    return ee(max(gap(a, b, c, d), eps))
# Mean and deviation of the potential of a point at radius in [c,d], over a sphere of radius in [a,b].
def mL(a: Real, b: Real, c: Real, d: Real) -> Real:
    return iM(b, d) + (eL(a, b, c, d) - mu)
def mU(a: Real, b: Real, c: Real, d: Real) -> Real:
    return 1/max(max(a, c), eps) + (eU(b+d+eps) - mu)
def sd(a: Real, b: Real, c: Real, d: Real, y: Real, g: Real) -> Real:
    M = max(max(a, c), eps)
    x = min(b, d)/max(M, min(b, d)+max(eps, g))
    return sqrt((w2(x)+eps)/M**2 + max(abs(a*c*iM(b, d)**3-y), abs(x/M-y))**2/3) + (eU(b+d+eps)-eL(a, b, c, d))/2
def Z(A: Nat) -> Real:
    return real(5) if A == 0 else real(4) if A == 1 else real(1)
def ny(A: Nat) -> Real:
    return 2.04 if A == 2 else -2.04 if A == 3 else 0
def nz(A: Nat) -> Real:
    return -0.792 if A == 0 else 2.772 if A == 1 else -3.186 if A == 4 else -1.971
def RA(A: Nat) -> Real:
    return sqrt(ny(A)**2+nz(A)**2)
def da(i: Nat, A: Nat) -> Real:
    return (11.088*dip(i, 0)-3.942*dip(i, 1)-3.186*dip(i, 2))/3.96 if A == 0 else dip(i, A//2)
@table(nc)
def VL(i: Nat) -> Real:
    return sum(Z(A)*mL(R(i), R(i+1), RA(A), RA(A)) for A in range(5))
@table(nc)
def VU(i: Nat) -> Real:
    return sum(Z(A)*mU(R(i), R(i+1), RA(A), RA(A)) for A in range(5))
@table(nc)
def VS(i: Nat) -> Real:
    return sum(Z(A)*sd(R(i), R(i+1), RA(A), RA(A), da(i, A)*RA(A), 0) for A in range(5))
@table(nc, nc-1)
def JL(j: Nat, i: Nat) -> Real:
    return mL(R(i), R(i+1), R(j), R(j+1))
@table(nc, nc-1)
def JU(j: Nat, i: Nat) -> Real:
    return mU(R(i), R(i+1), R(j), R(j+1))
def JS(j: Nat, i: Nat, g: Real) -> Real:
    return sd(R(i), R(i+1), R(j), R(j+1), 0, g)
def dl(i: Nat) -> Real:
    return (R(i+1)-R(i))/50
def SQ(j: Nat, i: Nat, g: Real) -> Real:
    return (8*JS(j, i, g)+VS(i))**2
@table(nc, nc-1)
def SV(j: Nat, i: Nat) -> Real:
    x = SQ(j, i, dl(i))
    return x + 6*R(i+1)**2*dl(i)/(R(i+1)**3-R(i)**3)*max(SQ(j, i, 0)-x, 0)

# Smoothed quadratic splines in r^2: midpoints and radii on each cell.
assert all(top(p) < nc and all(knot(p, k) <= R(top(p))**2 for k in range(NK())) for p in range(NP()+1))
def sm(i: Nat) -> Real:
    return (R(i+1)**2+R(i)**2)/2
def sh(i: Nat) -> Real:
    return (R(i+1)**2-R(i)**2)/2
def sL(t: Real) -> Real:
    return real(1) if eta <= t else 0
def sU(t: Real) -> Real:
    return 0 if t <= 0 else real(1)
def F2(p: Nat, i: Nat) -> Real:
    return sum(coef(p, k)*((sU(knot(p, k)-R(i)**2)+sL(knot(p, k)-R(i+1)**2))/2) for k in range(NK()))
def G2(p: Nat, i: Nat) -> Real:
    return sum(abs(coef(p, k))*((sU(knot(p, k)-R(i)**2)-sL(knot(p, k)-R(i+1)**2))/2) for k in range(NK()))
def F1(p: Nat, i: Nat) -> Real:
    return sum(-coef(p, k)*max(knot(p, k)-sm(i), 0) for k in range(NK()))
def G1(p: Nat, i: Nat) -> Real:
    return sum(abs(coef(p, k))*eta for k in range(NK())) + (abs(F2(p, i))+G2(p, i))*sh(i)
@table(NP()+1, nc)
def F0(p: Nat, i: Nat) -> Real:
    return base(p) + sum(coef(p, k)*(max(knot(p, k)-sm(i), 0)**2/2) for k in range(NK()))
@table(NP()+1, nc)
def G0(p: Nat, i: Nat) -> Real:
    return sum(abs(coef(p, k))*(eta*abs(knot(p, k)-sm(i))) for k in range(NK())) + (abs(F1(p, i))+G1(p, i))*sh(i)
def mr(a: Real, r: Real, b: Real, s: Real) -> Real:
    return abs(a)*s + r*(abs(b)+s)
@table(NP()+1, nc)
def L0(p: Nat, i: Nat) -> Real:
    return -3*F1(p, i) + -2*(sm(i)*F2(p, i))
@table(NP()+1, nc)
def L1(p: Nat, i: Nat) -> Real:
    return 3*G1(p, i) + 2*mr(sm(i), sh(i), F2(p, i), G2(p, i))
@table(NP()+1, nc)
def GG(p: Nat, i: Nat) -> Real:
    return 4*R(i+1)**2*(abs(F1(p, i))+G1(p, i))**2
@table(NP()+1, nc)
def QU(p: Nat, i: Nat) -> Real:
    return (abs(F0(p, i))+G0(p, i))**2
def QL(p: Nat, i: Nat) -> Real:
    return max(F0(p, i)-G0(p, i), 0)**2

# Plane waves
def wv(a: Nat, k: Nat) -> Real:
    return real(wave(a, k)) - 18
def wn(a: Nat) -> Real:
    return sum(wv(a, k)**2 for k in range(3))
m2 = sum(wv(a, 0)**2 for a in range(NW()))
m4 = sum(wn(a)**2 for a in range(NW()))
assert 0 < NW() and 0 <= m2 and 0 <= m4 - 9*m2**2/NW()
assert all(wave(a, 0) != wave(b, 0) or wave(a, 1) != wave(b, 1) or wave(a, 2) != wave(b, 2) for a in range(NW()) for b in range(a))
assert all(sum(wv(a, k)*wv(a, l) for a in range(NW())) == (m2 if k == l else 0) for k in range(3) for l in range(3))
@table(NP())
def kap(p: Nat) -> Real:
    return (pi/box(p))**2*3*m2/NW()/2
@table(NP())
def kap2(p: Nat) -> Real:
    return (pi/box(p))**4*(m4 - 9*m2**2/NW())/NW()/4
def rho(p: Nat) -> Real:
    return NW()/(2*box(p))**3
@table(nc)
def vol(i: Nat) -> Real:
    return 4*pi*((R(i+1)**3-R(i)**3)/3)
assert all(base(p) == 0 and 0 < box(p) and R(top(p)) <= box(p) and 0 <= lam1(p) and all(QU(p, i) <= 1 for i in range(nc)) for p in range(NP()))

# Adding an electron
def cell(p: Nat, j: Nat, i: Nat, b: Real, c: Real, t: Real, v: Real) -> Real:
    x = F0(p, i)
    y = G0(p, i)
    m = kap(p) + b + (9*JU(j, i) - VL(i))
    a = L0(p, i) + x*m
    lo = 8*JL(j, i) - VU(i)
    hi = 8*JU(j, i) - VL(i)
    z = kap(p) + bb(p, 0, i) + c + (hi+lo)/2
    return (x*a + mr(x, y, a, L1(p, i)+mr(x, y, m, 0)))/9 + t*((abs(L0(p, i)+x*z) + (L1(p, i)+mr(x, y, z, (hi-lo)/2)))**2 + QU(p, i)*(v+kap2(p)) + 2*kap(p)/3*GG(p, i))
def addv(p: Nat, s: Nat, j: Nat) -> Real:
    return rho(p)*sum(vol(i)*cell(p, j, i, 9*bb(p, s, j), 8*bb(p, s, j)+lam1(p)+lam2(p, s, j)-tt(p, s, j), 1/(32*tt(p, s, j)), SV(j, i)) for i in range(top(p))) + (1-real(s))*lam1(p)*QU(p, j) + (3+real(s))/8*lam2(p, s, j)
assert all(0 < tt(p, s, j) and 0 <= lam2(p, s, j) and addv(p, s, j) <= -eps for j in range(nc) for p in range(NP()) for s in range(2))

# The classical inequality, w = 0 for the lower bound and w = 1 for the upper.
@table(nc)
def ths(i: Nat) -> Real:
    return sum(theta(i, p) for p in range(NP()))
assert all(0 < ths(i) and all(0 <= theta(i, p) for p in range(NP())) for i in range(nc))
def BB(i: Nat, s: Nat, j: Nat) -> Real:
    return sum(theta(i, p)/ths(i)*bb(p, s, j) for p in range(NP()))
def om(w: Nat) -> Real:
    return real(1) if w == 0 else 0
def sg(w: Nat) -> Real:
    return 2*om(w)-1
def KK(w: Nat, l: Nat, i: Nat, j: Nat) -> Real:
    return sum(fe(w, l, i, m)*fe(w, l, j, m) for m in range(NF()))
def leaf(al: Real, be: Real, c0: Real, c1: Real, c2: Real, c3: Real, a: Real, b: Real, c: Real, d: Real, t: Real, h: Real) -> Real:
    return al*(vL(sqrt(c+d*(1-t+h))+eps) if 0 <= al else vv(sqrt(a+b*(1-t-h)))) + be*(ee(sqrt(a+b*(1-t-h))) if 0 <= be else eU(sqrt(c+d*(1-t+h))+eps)) + (c0+t*(c1+t*(c2+t*c3))) - h*(abs(c1+t*(2*c2+3*c3*t))+h*(abs(c2+3*c3*t)+h*abs(c3)))
def split(k: Nat, al: Real, be: Real, c0: Real, c1: Real, c2: Real, c3: Real, a: Real, b: Real, c: Real, d: Real, t: Real, h: Real) -> Nat:
    return 0 if k == 0 else 1 if 0 <= leaf(al, be, c0, c1, c2, c3, a, b, c, d, t, h) else split(k-1, al, be, c0, c1, c2, c3, a, b, c, d, t-h/2, h/2) if split(k-1, al, be, c0, c1, c2, c3, a, b, c, d, t+h/2, h/2) == 1 else 0
def chk(al: Real, be: Real, k0: Real, k1: Real, k2: Real, k3: Real, a: Real, b: Real, c: Real, d: Real) -> Nat:
    return split(40, al, be, k0-k2/2, k1-3*k3/2, 3*k2/2, 5*k3/2, gap(a, b, c, d)**2+eps**2, 2*a*c, big**2 if big <= max(b, d) else max(b-c, d-a)**2, 2*b*d, 0, 1)
def XX(w: Nat, s: Nat, i: Nat, j: Nat) -> Real:
    x = BB(i, s, j)
    return om(w)*min(QL(NP(), i)*x, QU(NP(), i)*x) - uu(w, s, i)
def YY(w: Nat, s: Nat, i: Nat, j: Nat) -> Real:
    return XX(w, s, i, j) + XX(w, s, j, i) - (1-2*real(s))*KK(w, 4, i, j)
@table(nc)
def PL(i: Nat) -> Real:
    return 0 if QL(NP(), i) <= eps else QL(NP(), i)
assert all(chk(om(w)*(PL(i)+PL(j)), sg(w), min(YY(w, 0, i, j), YY(w, 1, i, j))-KK(w, 0, i, j), -KK(w, 1, i, j), -KK(w, 2, i, j), -KK(w, 3, i, j), R(i), R(i+1), R(j), R(j+1)) == 1 for i in range(nc) for w in range(2) for j in range(i+1))
assert all(chk(-Z(A)*om(w)*(QU(NP(), i)+eta), -Z(A)*sg(w), KK(w, 0, i, nc+A)-uu(w, 2+A, i), KK(w, 1, i, nc+A), KK(w, 2, i, nc+A), KK(w, 3, i, nc+A), R(i), R(i+1), RA(A), RA(A)) == 1 for i in range(nc) for w in range(2) for A in range(5))
assert all(cc(w) <= 4*uu(w, 0, i)+5*uu(w, 1, i)+sum(uu(w, 2+A, i) for A in range(5))-om(w)*GG(NP(), i)/2-sum(KK(w, l, i, i) for l in range(5))/2 for i in range(nc) for w in range(2))
def leg(w: Nat, i: Nat, j: Nat, t: Real) -> Real:
    return KK(w, 0, i, j)+KK(w, 1, i, j)*t+KK(w, 2, i, j)*((3*t**2-1)/2)+KK(w, 3, i, j)*((5*t**3-3*t)/2)
def res(w: Nat) -> Real:
    return 10*cc(w) - sum(leg(w, nc+A, nc+B, (ny(A)*ny(B)+nz(A)*nz(B))/(RA(A)*RA(B))) for A in range(5) for B in range(5))/2
def nd(A: Nat, B: Nat) -> Real:
    return sqrt((ny(A)-ny(B))**2+(nz(A)-nz(B))**2)
nn = sum(Z(B)*Z(A)*(vv(nd(B, A))-1/nd(B, A)) for A in range(5) for B in range(A))
lower = show(res(0) + 75*mu + nn - 0.0000012)
upper = show(-res(1) + 75*mu + nn + 0.0000012)
assert 0.1673400 <= lower and upper < 0.1778411
```

The certificate's arrays, by value or by size: knot: 45 × 40; coef: 45 × 40; top: 45; box: 44; lam1: 44; lam2: 44 × 2 × 2714; tt: 44 × 2 × 2714; bb: 44 × 2 × 2714; base: 45; size = 2714; NP = 44; NK = 40; NW = 24837; NF = 16; R: 2715; wave: 24837 × 3; dip: 2714 × 3; theta: 2714 × 44; fe: 2 × 5 × 2719 × 16; uu: 2 × 7 × 2714; cc = [-0.0014637925042445398, 0.0004663253602015586].

The calls to `show` printed:

```text
[0.1673400740971011211134817 +/- 3.35e-26]
[0.1778410204900406291340595 +/- 3.17e-26]
```

## Proof

Comments that start with `-->` or `/->` are Lean's own output: what is new in the first goal and its hypotheses before the next tactic, apart from very long entries. In them, … is a subterm that hasn't changed since that goal or hypothesis was last shown.

```lean
section
open MeasureTheory Numerics Finset
noncomputable section
abbrev Cf (n : ℕ) := Fin n → Space
section
variable {X : Type*} [MeasurableSpace X] {μ : Measure X} {f g : X → ℝ} {a b : ℝ}
def HI (μ : Measure X) (f : X → ℝ) (a : ℝ) : Prop := Integrable f μ ∧ ∫ x, f x ∂μ = a
lemma hi (h : Integrable f μ) : HI μ f (∫ x, f x ∂μ) := ⟨h,rfl⟩
lemma HI.add (h : HI μ f a) (k : HI μ g b) : HI μ (fun x => f x+g x) (a+b) := ⟨h.1.add k.1, by rw [integral_add h.1 k.1,h.2,k.2]⟩
lemma HI.sub (h : HI μ f a) (k : HI μ g b) : HI μ (fun x => f x-g x) (a-b) := ⟨h.1.sub k.1, by rw [integral_sub h.1 k.1,h.2,k.2]⟩
lemma HI.mul (h : HI μ f a) (c : ℝ) : HI μ (fun x => c*f x) (c*a) := ⟨h.1.const_mul c, by rw [integral_const_mul,h.2]⟩
lemma HI.sum {ι} (s : Finset ι) {f : ι → X → ℝ} {a : ι → ℝ} (h : ∀ i ∈ s, HI μ (f i) (a i)) : HI μ (fun x => ∑ i ∈ s, f i x) (∑ i ∈ s, a i) := …  -- left out, as it's much like another proof
lemma HI.le (h : HI μ f a) (k : HI μ g b) (l : ∀ x, f x ≤ g x) : a ≤ b := by rw [← h.2,← k.2]; exact integral_mono h.1 k.1 l
lemma HI.eq (h : HI μ f a) (l : ∀ x, g x = f x) : ∫ x, g x ∂μ = a := by simp only [l,h.2]
lemma HI.pos (h : HI μ f a) (l : ∀ x, 0 ≤ f x) : 0 ≤ a := h.2 ▸ integral_nonneg l
lemma HI.cg (h : HI μ f a) (l : ∀ x, g x = f x) (e : b = a) : HI μ g b := by rwa [funext l,e]
lemma icg (l : ∀ x, f x = g x) : ∫ x, f x ∂μ = ∫ x, g x ∂μ := by simp only [l]
end
def idr (r : ℝ) : ℕ := Nat.findGreatest (fun i => R i ≤ r) (nc-1)
def idx (x : Space) : ℕ := idr ‖x‖
lemma idr_le (r) : idr r ≤ nc-1 := Nat.findGreatest_le _
lemma idr_m : Measurable idr := measurable_findGreatest fun _ _ => measurableSet_Ici
section
variable {X : Type*} {f g : X → ℝ}
def Bn (f : X → ℝ) : Prop := ∃ C, ∀ x, |f x| ≤ C
lemma Bn.const (c : ℝ) : Bn fun _ : X => c := ⟨_,fun _ => le_rfl⟩
lemma Bn.add : Bn f → Bn g → Bn fun x => f x+g x := fun ⟨a,h⟩ ⟨b,k⟩ => ⟨a+b,fun x => (abs_add_le _ _).trans (add_le_add (h x) (k x))⟩
lemma Bn.sub : Bn f → Bn g → Bn fun x => f x-g x := fun ⟨a,h⟩ ⟨b,k⟩ => ⟨a+b,fun x => (abs_sub _ _).trans (add_le_add (h x) (k x))⟩
lemma Bn.mul : Bn f → Bn g → Bn fun x => f x*g x := fun ⟨a,h⟩ ⟨b,k⟩ => ⟨a*b,fun x => by rw [abs_mul]; exact mul_le_mul (h x) (k x) (abs_nonneg _) ((abs_nonneg _).trans (h x))⟩
lemma Bn.sum {ι} {s : Finset ι} {f : ι → X → ℝ} (h : ∀ i, Bn (f i)) : Bn fun x => ∑ i ∈ s, f i x := by
  choose C h using h
  --> C : ι → ℝ;  h : ∀ (i : ι) (x : X), |f i x| ≤ C i
  exact ⟨∑ i ∈ s, C i,fun x => (abs_sum_le_sum_abs _ _).trans (sum_le_sum fun i _ => h i x)⟩
lemma Bn.comp {Y : Type*} (h : Bn f) (g : Y → X) : Bn fun y => f (g y) := h.imp fun _ h _ => h _
lemma Bn.step (b : ℕ → ℝ) (g : X → Space) : Bn fun x => b (idx (g x)) :=
  ⟨∑ i ∈ range (nc-1+1), |b i|, fun x => single_le_sum (f := fun i => |b i|) (fun _ _ => abs_nonneg _) (mem_range_succ_iff.2 (idr_le _))⟩
variable [NormedAddCommGroup X]
abbrev CS (f : X → ℝ) := HasCompactSupport f
lemma cs_l (h : CS f) : CS fun x => f x*g x := h.mul_right
lemma cs_r (h : CS g) : CS fun x => f x*g x := h.mul_left
lemma cs_add (h : CS f) (k : CS g) : CS fun x => f x+g x := h.add k
lemma cs_sub (h : CS f) (k : CS g) : CS fun x => f x-g x := h.sub k
lemma cs_div (h : CS f) : CS fun x => f x/g x := h.mul_right
lemma cs_sq (h : CS f) : CS fun x => f x^2 := by simp only [sq]; /-> ⊢ CS fun x => f x * f x -/ exact cs_l h
lemma cs_sum {ι} {s : Finset ι} {f : ι → X → ℝ} (h : ∀ i, CS (f i)) : CS fun x => ∑ i ∈ s, f i x := by
  rw [← Finset.sum_fn]; /-> ⊢ CS (∑ c ∈ s, f c) -/ exact Finset.sum_induction _ CS (fun _ _ => cs_add) HasCompactSupport.zero fun i _ => h i
lemma cs_iff [ProperSpace X] : CS f ↔ ∃ r, ∀ x, f x ≠ 0 → ‖x‖ ≤ r :=
  ⟨fun h => h.isBounded.exists_norm_le.imp fun _ h x k => h x (subset_tsupport _ k), fun ⟨r,h⟩ => HasCompactSupport.of_support_subset_isCompact (isCompact_closedBall 0 r) fun x k => by simpa using h x k⟩
variable [MeasurableSpace X] [BorelSpace X]
def Bd (f : X → ℝ) : Prop := Measurable f ∧ ∃ C : X → ℝ, Continuous C ∧ ∀ x, |f x| ≤ C x
lemma Bd.c (h : Continuous f) : Bd f := ⟨h.measurable,_,h.abs,fun _ => le_rfl⟩
lemma Bd.add : Bd f → Bd g → Bd fun x => f x+g x := fun ⟨m,a,c,h⟩ ⟨n,b,d,k⟩ => ⟨m.add n,a+b,c.add d,fun x => (abs_add_le _ _).trans (add_le_add (h x) (k x))⟩
lemma Bd.sub : Bd f → Bd g → Bd fun x => f x-g x := fun ⟨m,a,c,h⟩ ⟨n,b,d,k⟩ => ⟨m.sub n,a+b,c.add d,fun x => (abs_sub _ _).trans (add_le_add (h x) (k x))⟩
lemma Bd.mul : Bd f → Bd g → Bd fun x => f x*g x := fun ⟨m,a,c,h⟩ ⟨n,b,d,k⟩ => ⟨m.mul n,a*b,c.mul d,fun x => by rw [abs_mul]; /-> ⊢ |f x| * |g x| ≤ (a * b) x -/ exact mul_le_mul (h x) (k x) (abs_nonneg _) ((abs_nonneg _).trans (h x))⟩
lemma Bd.div {c : ℝ} (h : Bd f) : Bd fun x => f x/c := h.mul (.c continuous_const)
lemma Bd.sq (h : Bd f) : Bd fun x => f x^2 := by simp only [pow_two]; /-> ⊢ Bd fun x => f x * f x -/ exact h.mul h
lemma Bd.sum {ι} {s : Finset ι} {f : ι → X → ℝ} (h : ∀ i, Bd (f i)) : Bd fun x => ∑ i ∈ s, f i x := …  -- left out, as it's much like another proof
lemma Bd.comp {Y : Type*} [NormedAddCommGroup Y] [MeasurableSpace Y] [BorelSpace Y] {g : Y → X} : Bd f → Continuous g → Bd fun y => f (g y) :=
  fun ⟨m,a,c,h⟩ k => ⟨m.comp k.measurable,_,c.comp k,fun _ => h _⟩
def stp (b : ℕ → ℝ) (x : Space) := b (idx x)
lemma Bd.step {b : ℕ → ℝ} {g : X → Space} (h : Continuous g) : Bd fun x => stp b (g x) :=
  ⟨(measurable_from_nat (f := b)).comp (idr_m.comp h.norm.measurable),_,continuous_const,(Bn.step b g).choose_spec⟩
lemma Bd.int {μ : Measure X} [IsFiniteMeasureOnCompacts μ] (h : Bd f) (k : CS f) : Integrable f μ := by
  obtain ⟨m,C,c,h⟩ := h
  --> m : Measurable f;  C : X → ℝ;  c : Continuous C;  h : ∀ (x : X), |f x| ≤ C x
  rw [← integrableOn_iff_integrable_of_support_subset (subset_tsupport f)]
  --> ⊢ IntegrableOn f (tsupport f) μ
  exact Integrable.mono' (c.continuousOn.integrableOn_compact k) m.aestronglyMeasurable (.of_forall h)
end
section
variable {X : Type*} [NormedAddCommGroup X] [NormedSpace ℝ X] {f g : X → ℝ} {v x : X}
abbrev Sm (f : X → ℝ) := ContDiff ℝ (⊤:ℕ∞) f
structure Ts (f : X → ℝ) : Prop where
  s : ContDiff ℝ (⊤:ℕ∞) f
  k : CS f
lemma Ts.c (h : Ts f) : Continuous f := h.s.continuous
def D (v : X) (f : X → ℝ) (x : X) := fderiv ℝ f x v
lemma smD (h : Sm f) (v) : ContDiff ℝ (⊤:ℕ∞) (D v f) := (h.fderiv_right (by simp)).clm_apply contDiff_const
lemma Ts.d (h : Ts f) (v) : Ts (D v f) := ⟨smD h.s v,h.k.fderiv_apply ℝ v⟩
lemma sdf (h : Sm f) : DifferentiableAt ℝ f x := h.differentiable (by simp) x
lemma hD (h : Sm f) (v x) : HasDerivAt (fun t : ℝ => f (x+t•v)) (D v f x) 0 := (sdf h).hasFDerivAt.hasLineDerivAt v
lemma Deq {a} (h : Sm f) (k : HasDerivAt (fun t : ℝ => f (x+t•v)) a 0) : D v f x = a := (hD h v x).unique k
lemma D_add (h : Sm f) (k : Sm g) : D v (fun x => f x+g x) x = D v f x+D v g x := Deq (h.add k) ((hD h v x).add (hD k v x))
lemma D_sub (h : Sm f) (k : Sm g) : D v (fun x => f x-g x) x = D v f x-D v g x := Deq (h.sub k) ((hD h v x).sub (hD k v x))
lemma D_mul (h : Sm f) (k : Sm g) : D v (fun x => f x*g x) x = D v f x*g x+f x*D v g x := Deq (h.mul k) (by simpa using (hD h v x).fun_mul (hD k v x))
@[simp] lemma D_const (c : ℝ) : D v (fun _ => c) x = 0 := by simp [D]
@[simp] lemma D_zero : D 0 f x = 0 := by simp [D]
lemma D_cmul {c : ℝ} (k : Sm g) : D v (fun x => c*g x) x = c*D v g x := by simp [D_mul contDiff_const k]
lemma D_sum {ι} {s : Finset ι} {f : ι → X → ℝ} (h : ∀ i, Sm (f i)) : D v (fun x => ∑ i ∈ s, f i x) x = ∑ i ∈ s, D v (f i) x :=
  Deq (ContDiff.sum fun i _ => h i) (HasDerivAt.fun_sum fun i _ => hD (h i) v x)
lemma D_comp {Y : Type*} [NormedAddCommGroup Y] [NormedSpace ℝ Y] (h : Sm f) (L : Y → X) {w y : Y} (v : X) (hL : ContDiff ℝ (⊤:ℕ∞) L) (e : ∀ t : ℝ, L (y+t•w) = L y+t•v) : D w (fun y => f (L y)) y = D v f (L y) :=
  Deq (h.comp hL) (by simp only [e]; /-> ⊢ HasDerivAt (fun t => f (L y + t • v)) (D v f (L y)) 0 -/ exact hD h _ _)
lemma D_ch {F : ℝ → ℝ} {a} (h : Sm f) (k : HasDerivAt F a (f x)) : D v (fun x => F (f x)) x = a*D v f x :=
  congrArg (· v) (k.comp_hasFDerivAt x (sdf h).hasFDerivAt).fderiv
lemma Ts.mul (h : Ts f) (k : Sm g) : Ts fun x => g x*f x := ⟨k.mul h.s,cs_r h.k⟩
lemma Ts.cm (h : Ts f) (c : ℝ) : Ts fun x => c*f x := h.mul contDiff_const
lemma Ts.sub (h : Ts f) (k : Ts g) : Ts fun x => f x-g x := ⟨h.s.sub k.s,cs_sub h.k k.k⟩
lemma Ts.sum {ι} {s : Finset ι} {f : ι → X → ℝ} (h : ∀ i, Ts (f i)) : Ts fun x => ∑ i ∈ s, f i x := ⟨ContDiff.sum fun i _ => (h i).s,cs_sum fun i => (h i).k⟩
end
syntax "bd" : tactic
macro_rules | `(tactic| bd) => `(tactic| first
  | with_reducible assumption
  | ((with_reducible first | apply -synthAssignedInstances Bd.add | apply -synthAssignedInstances Bd.sub | apply -synthAssignedInstances Bd.mul | apply -synthAssignedInstances Bd.div | apply -synthAssignedInstances Bd.sq | (apply -synthAssignedInstances Bd.sum; intro _)) <;> bd)
  | ((with_reducible apply -synthAssignedInstances Bd.step); fun_prop)
  | exact Bd.c (Ts.d (by assumption) _).c
  | exact Bd.c (Ts.c (by assumption))
  | (apply Bd.c; fun_prop))
syntax "cs" : tactic
macro_rules | `(tactic| cs) => `(tactic| with_reducible first
  | assumption
  | exact Ts.k (by assumption)
  | exact (Ts.d (by assumption) _).k
  | (apply -synthAssignedInstances cs_r; cs) | (apply -synthAssignedInstances cs_l; cs)
  | ((first | apply -synthAssignedInstances cs_add | apply -synthAssignedInstances cs_sub | apply -synthAssignedInstances cs_div | apply -synthAssignedInstances cs_sq | refine cs_sum fun _ => ?_) <;> cs))
macro "intg" : tactic => `(tactic| (apply Bd.int; bd; cs))
variable {n : ℕ}
def e3 (k : Fin 3) : Space := EuclideanSpace.single k 1
def ev (i : Fin n) (k : Fin 3) : Cf n := Pi.single i (e3 k)
def Kn (w : Fin n → ℝ) (f g : Cf n → ℝ) (z : Cf n) := ∑ i, ∑ k, w i*(D (ev i k) f z*D (ev i k) g z)
def Q (w : Fin n → ℝ) (U f g : Cf n → ℝ) := ∫ z, (Kn w f g z+U z*(f z*g z))
def hf : Fin n → ℝ := fun _ => 1/2
section
variable {w : Fin n → ℝ} {U f g h : Cf n → ℝ}
lemma ibp (a : Ts f) (v) : HI volume (D v f) 0 := by
  refine ⟨by intg,?_⟩
  --> ⊢ ∫ (x : Cf n), D v f x = 0
  have := integral_mul_fderiv_eq_neg_fderiv_mul_of_integrable (μ := volume) (f := fun _ => (1:ℝ)) (g := f) (v := v) (by simp) (by simp only [one_mul]; exact (by intg : Integrable (D v f))) (by intg) (by simp) (fun _ _ => sdf a.s)
  --> this : ∫ (x : Cf n), 1 * (fderiv ℝ f x) v = -∫ (x : Cf n), (fderiv ℝ (fun x => 1) x) v * f x
  simpa [D] using this
lemma hQ (w) (u : Bd U) (a : Ts f) (b : Ts g) : HI volume (fun z => Kn w f g z+U z*(f z*g z)) (Q w U f g) := hi (by unfold Kn; /-> ⊢ Integrable (fun z => ∑ i, ∑ k, w i * (D (ev i k) f z * D (ev i k) g z) + U z * (f z * g z)) volume -/ intg)
lemma hU (u : Bd U) (a : Ts f) : HI volume (fun z => U z*f z^2) (∫ z, U z*f z^2) := hi (by intg)
lemma hN (a : Ts f) : HI volume (fun z => f z^2) (∫ z, f z^2) := hi (by intg)
lemma Q_symm : Q w U f g = Q w U g f := by simp only [Q,Kn,mul_comm]
lemma Q_sub (u : Bd U) (a : Ts f) (b : Ts g) (c : Ts h) : Q w U (fun z => f z-g z) h = Q w U f h-Q w U g h :=
  ((hQ w u a c).sub (hQ w u b c)).eq fun z => by simp only [Kn,D_sub a.s b.s,sub_mul,mul_sub,sum_sub_distrib]; /-> ⊢ ∑ x, ∑ x_1, w x * (D (ev x x_1) f z * D (ev x x_1) h z) - ∑ x, ∑ x_1, w x * (D (ev x x_1) g z * D (ev x x_1) h z) + (U z * (f z * h z) - U z * (g z * h z)) = ∑ i, ∑ k, w i * (D (ev i k) f z * D (ev i k) h z) + U z * (f z * h z) - (∑ i, ∑ k, w i * (D (ev i k) g z * D (ev i k) h z) + U z * (g z * h z)) -/ ring
lemma Q_cm (a : Ts f) (c : ℝ) : Q w U (fun z => c*f z) h = c*Q w U f h := by
  rw [Q,Q,← integral_const_mul]; refine icg fun z => ?_
  --> z : Cf n
  --> ⊢ Kn w (fun z => c * f z) h z + U z * (c * f z * h z) = c * (Kn w f h z + U z * (f z * h z))
  simp only [Kn,D_cmul a.s,mul_add,mul_sum,mul_assoc,mul_left_comm c]
lemma Q_cm2 (a : Ts f) (c : ℝ) : Q w U (fun z => c*f z) (fun z => c*f z) = c^2*Q w U f f := by
  rw [Q_cm a,Q_symm,Q_cm a]; /-> ⊢ c * (c * Q w U f f) = c ^ 2 * Q w U f f -/ ring
lemma Q_sum {ι} {s : Finset ι} {f : ι → Cf n → ℝ} (u : Bd U) (a : ∀ i, Ts (f i)) (c : Ts h) : Q w U (fun z => ∑ i ∈ s, f i z) h = ∑ i ∈ s, Q w U (f i) h :=
  (HI.sum s fun i _ => hQ w u (a i) c).eq fun z => by
    --> ⊢ Kn w (fun z => ∑ i ∈ s, f i z) h z + U z * ((fun z => ∑ i ∈ s, f i z) z * h z) = ∑ i ∈ s, (Kn w (f i) h z + U z * (f i z * h z))
    simp only [Kn,D_sum fun i => (a i).s,sum_mul,mul_sum,sum_add_distrib,sum_comm (t := s)]
lemma Q_quad (u : Bd U) (a : Ts f) (b : Ts g) (t : ℝ) : Q w U (fun z => f z-t*g z) (fun z => f z-t*g z) = Q w U f f-2*t*Q w U g f+t^2*Q w U g g := by
  rw [Q_sub u a (b.cm t) (a.sub (b.cm t)),Q_cm b,Q_symm,Q_symm (f := g),Q_sub u a (b.cm t) a,Q_sub u a (b.cm t) b,Q_cm b,Q_cm b,Q_symm (f := f) (g := g)]; /-> ⊢ Q w U f f - t * Q w U g f - t * (Q w U g f - t * Q w U g g) = … -/ ring
lemma Q_pot {V} (u : Bd U) (v : Bd V) (a : Ts f) : Q w (fun z => U z-V z) f f = Q w U f f-∫ z, V z*f z^2 :=
  ((hQ w u a a).sub (hU v a)).eq fun z => by ring
lemma Q_sh (u : Bd U) (E : ℝ) (a : Ts f) : Q w (fun z => U z-E) f f = Q w U f f-E*∫ z, f z^2 := by rw [Q_pot u (by bd) a,integral_const_mul]
lemma Kn_pos (z) : 0 ≤ Kn hf f f z := sum_nonneg fun _ _ => sum_nonneg fun _ _ => mul_nonneg (by simp [hf]) (mul_self_nonneg _)
lemma b1 : Bd fun _ : Cf n => (1:ℝ) := by bd
def N1 (f : Cf n → ℝ) := Q hf (fun _ => 1) f f
lemma N1_pos (f : Cf n → ℝ) : 0 ≤ N1 f := integral_nonneg fun z => add_nonneg (Kn_pos z) (by simp [mul_self_nonneg])
lemma Q_up (u : Bd U) (b : Bn U) (hw : ∀ i, w i ≤ 1/2) : ∃ C ≥ 0, ∀ f, Ts f → Q w U f f ≤ C*N1 f := by
  obtain ⟨C,b⟩ := b
  --> C : ℝ;  b : ∀ (x : Cf n), |U x| ≤ C
  have c := (abs_nonneg _).trans (b 0)
  --> c : 0 ≤ C
  refine ⟨C+1,by linarith,fun f a => (hQ w u a a).le ((hQ hf b1 a a).mul _) fun z => ?_⟩
  --> f : Cf n → ℝ;  a : Ts f;  z : Cf n
  --> ⊢ Kn w f f z + U z * (f z * f z) ≤ (C + 1) * (Kn hf f f z + 1 * (f z * f z))
  have : Kn w f f z ≤ Kn hf f f z := sum_le_sum fun i _ => sum_le_sum fun _ _ => mul_le_mul_of_nonneg_right (hw i) (mul_self_nonneg _)
  nlinarith [Kn_pos (f := f) z,mul_self_nonneg (f z),(abs_le.1 (b z)).2]
structure Sta (up : ℕ) (f : Cf n → ℝ) : Prop where
  t : Ts f
  p : Pauli up f
  o : ∫ z, f z^2 = 1
lemma Q_lo (up) (u : Bd U) (b : Bn U) : ∃ C, ∀ f, Sta up f → N1 f ≤ Q hf U f f+C := by
  obtain ⟨C,b⟩ := b
  --> C : ℝ;  b : ∀ (x : Cf n), |U x| ≤ C
  refine ⟨C+1,fun f ⟨a,_,o⟩ => ?_⟩
  --> f : Cf n → ℝ;  x✝ : Sta up f;  a : Ts f;  p✝ : Pauli up f;  o : ∫ (z : Cf n), f z ^ 2 = 1
  --> ⊢ N1 f ≤ Q hf U f f + (C + 1)
  have := (hQ hf b1 a a).le ((hQ hf u a a).add ((hN a).mul (C+1))) fun z => by nlinarith [mul_self_nonneg (f z),(abs_le.1 (b z)).1]
  --> this : Q hf (fun x => 1) f f ≤ Q hf U f f + (C + 1) * ∫ (z : Cf n), f z ^ 2
  rwa [o,mul_one] at this
lemma iperm (σ : Equiv.Perm (Fin n)) (f : Cf n → ℝ) : ∫ z : Cf n, f (z ∘ σ) = ∫ z, f z :=
  (volume_measurePreserving_piCongrLeft (fun _ => Space) σ).symm.integral_comp' f
lemma smperm (σ : Fin n → Fin n) : ContDiff ℝ (⊤:ℕ∞) fun z : Cf n => z ∘ σ := contDiff_pi.2 fun i => contDiff_apply ℝ Space (σ i)
lemma csperm (a : CS f) (σ : Equiv.Perm (Fin n)) : CS fun z : Cf n => f (z ∘ σ) :=
  a.comp_homeomorph (Homeomorph.piCongrLeft (Y := fun _ => Space) σ).symm
lemma Ts.perm (a : Ts f) (σ : Equiv.Perm (Fin n)) : Ts fun z : Cf n => f (z ∘ σ) := ⟨a.s.comp (smperm σ),csperm a.k σ⟩
lemma Q_perm (σ : Equiv.Perm (Fin n)) (u : ∀ z, U (z ∘ σ) = U z) (a : Ts f) (b : Ts g) : Q hf U (fun z => f (z ∘ σ)) (fun z => g (z ∘ σ)) = Q hf U f g := by
  symm; rw [Q,← iperm σ]; refine icg fun z => ?_
  --> z : Cf n
  --> ⊢ Kn hf f g (z ∘ ⇑σ) + U (z ∘ ⇑σ) * (f (z ∘ ⇑σ) * g (z ∘ ⇑σ)) = Kn hf (fun z => f (z ∘ ⇑σ)) (fun z => g (z ∘ ⇑σ)) z + U z * ((fun z => f (z ∘ ⇑σ)) z * (fun z => g (z ∘ ⇑σ)) z)
  have (f : Cf n → ℝ) (a : Ts f) (i k) : D (ev (σ i) k) (fun z : Cf n => f (z ∘ σ)) z = D (ev i k) f (z ∘ σ) :=
    D_comp a.s (fun z : Cf n => z ∘ σ) _ (smperm σ) fun t => by funext j; /-> a✝ : Ts f✝;  i : Fin n;  k : Fin 3;  t : ℝ;  j : Fin n  ⊢ ((z + t • ev (σ i) k) ∘ ⇑σ) j = (z ∘ ⇑σ + t • ev i k) j -/ simp [ev,Pi.single_apply]
  rw [u]; congr 1; symm; rw [Kn,← Equiv.sum_comp σ]; /-> ⊢ ∑ i, ∑ k, hf (σ i) * (D (ev (σ i) k) (fun z => f (z ∘ ⇑σ)) z * D (ev (σ i) k) (fun z => g (z ∘ ⇑σ)) z) = Kn hf f g (z ∘ ⇑σ) -/ simp only [this _ a,this _ b,Kn,hf]
lemma Ts.pos (a : Ts f) {z} (h : f z ≠ 0) : 0 < ∫ z, f z^2 :=
  (a.c.pow 2).integral_pos_of_hasCompactSupport_nonneg_nonzero (cs_sq a.k) (fun _ => sq_nonneg _) (pow_ne_zero 2 h)
lemma normz {up} (a : Ts f) (p : Pauli up f) (h : 0 < ∫ z, f z^2) : ∃ g, Sta up g ∧ ∀ U, Q hf U g g = Q hf U f f/∫ z, f z^2 := by
  refine ⟨_,⟨a.cm (√(∫ z, f z^2))⁻¹,fun i j x y z => by simp [p i j x y z],?_⟩,fun U => ?_⟩
  --> ⊢ ∫ (z : Cf n), ((√(∫ (z : Cf n), f z ^ 2))⁻¹ * f z) ^ 2 = 1
  · simp only [mul_pow,integral_const_mul,inv_pow,Real.sq_sqrt h.le,inv_mul_cancel₀ h.ne']
  --> U : Cf n → ℝ
  --> ⊢ (Q hf U (fun x => (√(∫ (z : Cf n), f z ^ 2))⁻¹ * f x) fun x => (√(∫ (z : Cf n), f z ^ 2))⁻¹ * f x) = Q hf U f f / ∫ (z : Cf n), f z ^ 2
  · rw [Q_cm2 a,inv_pow,Real.sq_sqrt h.le]; /-> ⊢ (∫ (z : Cf n), f z ^ 2)⁻¹ * Q hf U f f = Q hf U f f / ∫ (z : Cf n), f z ^ 2 -/ ring
lemma exSta (n up) : ∃ f : Cf n → ℝ, Sta up f := by
  let B : ContDiffBump (0:Space) := ⟨n+1,n+2,by positivity,by linarith⟩
  let f : Cf n → ℝ := fun z => (Matrix.vandermonde fun i => z i 0).det*∏ i, B (z i)
  have a : Ts f := by
    refine Ts.mul ⟨contDiff_prod fun i _ => B.contDiff.comp (by fun_prop),cs_iff.2 ⟨n+2,fun z h => ?_⟩⟩ ?_
    --> z : Cf n;  h : ∏ i, ↑B (z i) ≠ 0  ⊢ ‖z‖ ≤ ↑n + 2
    · refine (pi_norm_le_iff_of_nonneg (by positivity)).2 fun i => ?_
      --> i : Fin n  ⊢ ‖z i‖ ≤ ↑n + 2
      by_contra! k
      --> k : ↑n + 2 < ‖z i‖  ⊢ False
      exact h (prod_eq_zero (mem_univ i) (B.zero_of_le_dist (by simpa using k.le)))
    --> ⊢ Sm fun z => (Matrix.vandermonde fun i => (z i).ofLp 0).det
    · simp only [Matrix.det_vandermonde]; /-> ⊢ Sm fun z => ∏ i, ∏ j > i, ((z j).ofLp 0 - (z i).ofLp 0) -/ exact contDiff_prod fun _ _ => contDiff_prod fun _ _ => by fun_prop
  refine (normz a (up := up) (fun i j h _ z => ?_) (a.pos (z := fun i => EuclideanSpace.single 0 (i:ℝ)) ?_)).imp fun _ h => h.1
  --> i j : Fin n;  h : i ≠ j;  x✝ : ↑i < up ↔ ↑j < up;  z : Fin n → Space
  --> ⊢ f (z ∘ ⇑(Equiv.swap i j)) = -f z
  · have := Matrix.det_permute (Equiv.swap i j) (Matrix.vandermonde fun i => z i 0)
    --> this : ((Matrix.vandermonde fun i => (z i).ofLp 0).submatrix (⇑(Equiv.swap i j)) id).det = ↑↑(Equiv.Perm.sign (Equiv.swap i j)) * (Matrix.vandermonde fun i => (z i).ofLp 0).det
    simp [h] at this
    --> this : ((Matrix.vandermonde fun i => (z i).ofLp 0).submatrix (⇑(Equiv.swap i j)) id).det = -(Matrix.vandermonde fun i => (z i).ofLp 0).det
    simp only [f]; rw [← neg_mul,← this,← Equiv.prod_comp (Equiv.swap i j) (fun i => B (z i))]; /-> ⊢ (Matrix.vandermonde fun i_1 => ((z ∘ ⇑(Equiv.swap i j)) i_1).ofLp 0).det * ∏ i_1, ↑B ((z ∘ ⇑(Equiv.swap i j)) i_1) = ((Matrix.vandermonde fun i => (z i).ofLp 0).submatrix (⇑(Equiv.swap i j)) id).det * ∏ i_1, ↑B (z ((Equiv.swap i j) i_1)) -/ rfl
  --> ⊢ (f fun i => EuclideanSpace.single 0 ↑↑i) ≠ 0
  · refine mul_ne_zero (Matrix.det_vandermonde_ne_zero_iff.2 fun i j h => Fin.ext (by simpa using h)) (prod_ne_zero_iff.2 fun i _ => ?_)
    --> i : Fin n;  x✝ : i ∈ univ  ⊢ ↑B ((fun i => EuclideanSpace.single 0 ↑↑i) i) ≠ 0
    rw [B.one_of_mem_closedBall]; /-> ⊢ 1 ≠ 0 -/ simp
    --> ⊢ (fun i => EuclideanSpace.single 0 ↑↑i) i ∈ Metric.closedBall 0 B.rIn
    simp [B]; norm_cast; /-> ⊢ ↑i ≤ n + 1 -/ omega
def Gr (up : ℕ) (U : Cf n → ℝ) (E : ℝ) := (∀ f, Ts f → Pauli up f → 0 ≤ Q hf (fun z => U z-E) f f) ∧ ∀ d > 0, ∃ f, Sta up f ∧ Q hf (fun z => U z-E) f f ≤ d
lemma exGr (up) (u : Bd U) (b : Bn U) : ∃ E, Gr up U E := by
  obtain ⟨C,c⟩ := Q_lo up u b
  --> C : ℝ;  c : ∀ (f : Cf n → ℝ), Sta up f → N1 f ≤ Q hf U f f + C
  let S := (fun f => Q hf U f f) '' {f | Sta up f}
  have B : BddBelow S := ⟨-C,by rintro _ ⟨f,h,rfl⟩; /-> f : Cf n → ℝ;  h : f ∈ {f | Sta up f}  ⊢ -C ≤ (fun f => Q hf U f f) f -/ linarith [c f h,N1_pos f]⟩
  refine ⟨sInf S,fun f a p => ?_,fun d h => ?_⟩
  --> f : (Fin n → Space) → ℝ;  a : Ts f;  p : Pauli up f  ⊢ 0 ≤ Q hf (fun z => U z - sInf S) f f
  · by_cases! h : ∀ z, f z = 0
    --> h : ∀ (z : Fin n → Space), f z = 0
    · simp [funext h,Q,Kn]
    --> h : ∃ z, f z ≠ 0
    obtain ⟨z,h⟩ := h
    --> z : Fin n → Space;  h : f z ≠ 0
    obtain ⟨g,s,e⟩ := normz a p (a.pos h)
    --> g : Cf n → ℝ;  s : Sta up g;  e : ∀ (U : Cf n → ℝ), Q hf U g g = Q hf U f f / ∫ (z : Cf n), f z ^ 2
    rw [Q_sh u _ a,sub_nonneg,← le_div_iff₀ (a.pos h),← e]; /-> ⊢ sInf S ≤ Q hf U g g -/ exact csInf_le B ⟨g,s,rfl⟩
  --> d : ℝ;  h : d > 0  ⊢ ∃ f, Sta up f ∧ Q hf (fun z => U z - sInf S) f f ≤ d
  · obtain ⟨_,⟨f,s,rfl⟩,k⟩ := Real.lt_sInf_add_pos (s := S) (Set.Nonempty.image _ (exSta n up)) h
    --> f : Cf n → ℝ;  s : f ∈ {f | Sta up f};  k : (fun f => Q hf U f f) f < sInf S + d
    exact ⟨f,s,by rw [Q_sh u _ s.t,s.o]; /-> ⊢ Q hf U f f - sInf S * 1 ≤ d -/ linarith⟩
lemma small {a C : ℝ} (h : ∀ t, 0 < t → t ≤ 1 → a ≤ C*t) : a ≤ 0 := by
  have : Filter.Tendsto (fun t : ℝ => C*t) (nhdsWithin 0 (Set.Ioi 0)) (nhds 0) := ((continuous_const.mul continuous_id).tendsto' 0 0 (by simp)).mono_left nhdsWithin_le_nhds
  exact ge_of_tendsto this (Filter.mem_of_superset (Ioc_mem_nhdsGT one_pos) fun t k => h t k.1 k.2)
end
lemma slice {f : Cf (n+1) → ℝ} {a} (j : Fin (n+1)) (h : HI volume f a) :
    HI volume (fun Y : Cf n => ∫ x, f (j.insertNth x Y)) a ∧ HI volume (fun x => ∫ Y : Cf n, f (j.insertNth x Y)) a := by
  have m := (volume_preserving_piFinSuccAbove (fun _ => Space) j).symm
  --> m : MeasurePreserving (⇑(MeasurableEquiv.piFinSuccAbove (fun x => Space) j).symm) volume volume
  have i := m.integrable_comp_of_integrable h.1
  --> i : Integrable (f ∘ ⇑(MeasurableEquiv.piFinSuccAbove (fun x => Space) j).symm) volume
  have e := (m.integral_comp' f).trans h.2
  --> e : ∫ (x : Space × (Fin n → Space)), f ((MeasurableEquiv.piFinSuccAbove (fun x => Space) j).symm x) ∂volume = a
  exact ⟨⟨i.integral_prod_right,(integral_prod_symm _ i).symm.trans e⟩,i.integral_prod_left,(integral_prod _ i).symm.trans e⟩
lemma slice0 {f : Cf (n+1) → ℝ} {a} (h : HI volume f a) :
    HI volume (fun Y : Cf n => ∫ x, f (Fin.cons x Y)) a ∧ HI volume (fun x => ∫ Y : Cf n, f (Fin.cons x Y)) a := by
  simpa only [Fin.insertNth_zero'] using slice 0 h
lemma eps_pos : 0 < eps := by norm_num [eps]
lemma mu_pos : 0 < mu := by norm_num [mu]
def de (x : Space) := √(‖x‖^2+eps^2)
lemma de_ge (x) : eps ≤ de x := Real.le_sqrt_of_sq_le (by simp)
lemma de_pos (x) : 0 < de x := eps_pos.trans_le (de_ge x)
@[fun_prop] lemma de_c : Continuous de := by unfold de; /-> ⊢ Continuous fun x => √(‖x‖ ^ 2 + eps ^ 2) -/ fun_prop
lemma de_sym (x y) : de (x-y) = de (y-x) := by simp only [de,norm_sub_rev]
def vm (m d : ℝ) := Real.exp (-m*d)/d
def ve (m : ℝ) (x : Space) := vm m (de x)
@[fun_prop] lemma ve_c (m) : Continuous (ve m) := Continuous.div (by fun_prop) de_c fun x => (de_pos x).ne'
lemma ve_sym (m x y) : ve m (x-y) = ve m (y-x) := by rw [ve,de_sym,ve]
lemma vm_pos {m d} (k : 0 < d) : 0 < vm m d := by unfold vm; /-> ⊢ 0 < Real.exp (-m * d) / d -/ positivity
lemma vm_le {m d} (h : 0 ≤ m) (k : 0 < d) : vm m d ≤ 1/d := div_le_div_of_nonneg_right (Real.exp_le_one_iff.2 (by nlinarith)) k.le
lemma vm_mono {m a b} (h : 0 ≤ m) (k : 0 < a) (l : a ≤ b) : vm m b ≤ vm m a := div_le_div₀ (Real.exp_pos _).le (Real.exp_le_exp.2 (by nlinarith)) k l
lemma vm_lip {m a b} (k : 0 < a) (l : a ≤ b) : vm m a-1/a ≤ vm m b-1/b := by
  have hb := k.trans_le l
  --> hb : 0 < b
  have := convexOn_exp.2 (Set.mem_univ (-m*b)) (Set.mem_univ 0) (div_pos k hb).le (sub_nonneg.2 ((div_le_one hb).2 l)) (by ring)
  --> this : Real.exp ((a / b) • (-m * b) + (1 - a / b) • 0) ≤ (a / b) • Real.exp (-m * b) + (1 - a / b) • Real.exp 0
  simp only [smul_eq_mul,Real.exp_zero] at this
  --> this : Real.exp (a / b * (-m * b) + (1 - a / b) * 0) ≤ a / b * Real.exp (-m * b) + (1 - a / b) * 1
  rw [show a/b*(-m*b)+(1-a/b)*0 = -m*a by field_simp; ring] at this
  --> this : Real.exp (-m * a) ≤ a / b * Real.exp (-m * b) + (1 - a / b) * 1
  unfold vm; grw [this]; apply le_of_eq; field_simp; /-> ⊢ a * Real.exp (-(b * m)) + (b - a) - b = a * (Real.exp (-(b * m)) - 1) -/ ring
lemma ve_b {m} (h : 0 ≤ m) : Bn (ve m) := ⟨vm m eps,fun x => by rw [ve,abs_of_pos (vm_pos (de_pos x))]; /-> ⊢ vm m (de x) ≤ vm m eps -/ exact vm_mono h eps_pos (de_ge x)⟩
def ps (A : ℕ) : Space := !₂[0,ny A,nz A]
def Vn (v : Space → ℝ) (x : Space) := ∑ A ∈ range 5, Z A*v (x-ps A)
@[fun_prop] lemma Vn_c (m) : Continuous (Vn (ve m)) := by unfold Vn; /-> ⊢ Continuous fun x => ∑ A ∈ range 5, Z A * ve m (x - ps A) -/ fun_prop
def Up (v : Space → ℝ) (z : Cf n) := ∑ i, ((∑ j ∈ Iio i, v (z i-z j))-Vn v (z i))
@[fun_prop] lemma Up_c (m) : Continuous (Up (n := n) (ve m)) := by unfold Up; /-> ⊢ Continuous fun z => ∑ i, (∑ j < i, ve m (z i - z j) - Vn (ve m) (z i)) -/ fun_prop
lemma Up_b {m} (h : 0 ≤ m) : Bn (Up (n := n) (ve m)) := .sum fun _ => .sub (.sum fun _ => (ve_b h).comp _) (.sum fun _ => .mul (.const _) ((ve_b h).comp _))
lemma Up_eq (m) (z : Cf n) : Up (ve m) z = ((∑ i, ∑ j, ve m (z i-z j))-n*ve m 0)/2-∑ i, Vn (ve m) (z i) := by
  have (i j : Fin n) : ve m (z i-z j) = (if j ∈ Iio i then ve m (z i-z j) else 0)+(if i ∈ Iio j then ve m (z j-z i) else 0)+(if i=j then ve m 0 else 0) := by
    rcases lt_trichotomy i j with h|h|h
    --> h : i < j
    · simp [h,h.ne,h.not_gt,ve_sym m (z i)]
    --> h : i = j
    · simp [h]
    --> h : j < i
    · simp [h,h.ne',h.not_gt]
  rw [sum_congr rfl fun i _ => sum_congr rfl fun j _ => this i j]
  --> ⊢ Up (ve m) z = (∑ i, ∑ j, (((if j ∈ Iio i then ve m (z i - z j) else 0) + if i ∈ Iio j then ve m (z j - z i) else 0) + if i = j then ve m 0 else 0) - ↑n * ve m 0) / 2 - ∑ i, Vn (ve m) (z i)
  simp only [sum_add_distrib]; rw [sum_comm (f := fun i j => if i ∈ Iio j then _ else _)]
  --> ⊢ Up (ve m) z = ((((∑ x, ∑ x_1, if x_1 ∈ Iio x then ve m (z x - z x_1) else 0) + ∑ y, ∑ x, if x ∈ Iio y then ve m (z y - z x) else 0) + ∑ x, ∑ x_1, if x = x_1 then ve m 0 else 0) - ↑n * ve m 0) / 2 - ∑ i, Vn (ve m) (z i)
  simp only [sum_ite_mem,univ_inter]; /-> ⊢ Up (ve m) z = ((∑ x, ∑ x_1 < x, ve m (z x - z x_1) + ∑ x, ∑ x_1 < x, ve m (z x - z x_1) + …) - ↑n * ve m 0) / 2 - ∑ i, Vn (ve m) (z i) -/ simp [Up]
lemma Up_perm (m) (σ : Equiv.Perm (Fin n)) (z : Cf n) : Up (ve m) (z ∘ σ) = Up (ve m) z := by
  rw [Up_eq,Up_eq,← Equiv.sum_comp σ (fun i => Vn _ (z i)),← Equiv.sum_comp σ (fun i => ∑ j, ve m (z i-z j))]
  --> ⊢ (∑ i, ∑ j, ve m ((z ∘ ⇑σ) i - (z ∘ ⇑σ) j) - ↑n * ve m 0) / 2 - ∑ i, Vn (ve m) ((z ∘ ⇑σ) i) = (∑ i, ∑ j, ve m (z (σ i) - z j) - ↑n * ve m 0) / 2 - ∑ i, Vn (ve m) (z (σ i))
  congr 3; /-> ⊢ ∑ i, ∑ j, ve m ((z ∘ ⇑σ) i - (z ∘ ⇑σ) j) = ∑ i, ∑ j, ve m (z (σ i) - z j) -/ exact sum_congr rfl fun i _ => Equiv.sum_comp σ fun j => ve m (z (σ i)-z j)
def tl (z : Cf (n+1)) : Cf n := fun i => z i.succ
@[simp] lemma tl_cons (x) (Y : Cf n) : tl (Fin.cons x Y) = Y := by funext i; /-> i : Fin n  ⊢ tl (Fin.cons x Y) i = Y i -/ simp [tl]
@[fun_prop] lemma tl_s : ContDiff ℝ (⊤:ℕ∞) (tl (n := n)) := by unfold tl; fun_prop
@[fun_prop] lemma tl_c : Continuous (tl (n := n)) := tl_s.continuous
lemma Up_tl (m) (z : Cf (n+1)) : Up (ve m) z = Up (ve m) (tl z)+(∑ k : Fin n, ve m (z 0-z k.succ))-Vn (ve m) (z 0) := by
  simp only [Up_eq,Fin.sum_univ_succ,tl,sum_add_distrib,sub_self,ve_sym m _ (z 0)]; push_cast; /-> ⊢ (ve m 0 + ∑ i, ve m (z 0 - z i.succ) + (∑ i, ve m (z 0 - z i.succ) + ∑ i, ∑ i_1, ve m (z i.succ - z i_1.succ)) - (↑n + 1) * ve m 0) / 2 - (Vn (ve m) (z 0) + ∑ i, Vn (ve m) (z i.succ)) = (∑ i, ∑ i_1, ve m (z i.succ - z i_1.succ) - ↑n * ve m 0) / 2 - ∑ i, Vn (ve m) (z i.succ) + ∑ i, ve m (z 0 - z i.succ) - Vn (ve m) (z 0) -/ ring
end
end
section
open MeasureTheory Numerics Finset
noncomputable section
variable {n : ℕ}
lemma b0 : Bd fun _ : Cf n => (0:ℝ) := by bd
def TT (f : Cf n → ℝ) := Q hf (fun _ => 0) f f
lemma TT_pos (f : Cf n → ℝ) : 0 ≤ TT f := integral_nonneg fun z => by simpa using Kn_pos z
lemma nsq (x : Space) : ‖x‖^2 = x 0^2+x 1^2+x 2^2 := by simp [EuclideanSpace.norm_sq_eq,Fin.sum_univ_three]
lemma hardy0 {f : Cf n → ℝ} (a : Ts f) (i) (L : Cf n → Space) (s : ContDiff ℝ (⊤:ℕ∞) L) (e : ∀ z v, L (z+Pi.single i v) = L z+v) {d : ℝ} (h : 0 < d) :
    ∃ b ≤ 8*TT f, HI volume (fun z => (‖L z‖^2+d)⁻¹*f z^2) b := by
  have e' (z k) (t : ℝ) : L (z+t•ev i k) = L z+t•e3 k := by rw [ev,← Pi.single_smul,e]
  have s1 (k) : Sm fun z => L z k := by unfold Sm; /-> ⊢ ContDiff ℝ ↑⊤ fun z => (L z).ofLp k -/ fun_prop
  have s2 : Sm fun z => ‖L z‖^2+d := (s.norm_sq ℝ).add contDiff_const
  have s3 : Sm fun z => (‖L z‖^2+d)⁻¹ := s2.inv fun z => by positivity
  have d1 (k z) : D (ev i k) (fun z => L z k) z = 1 := Deq (s1 k) (by simpa [e',e3] using (hasDerivAt_id' (0:ℝ)).const_add (L z k))
  have d2 (k z) : D (ev i k) (fun z => ‖L z‖^2+d) z = 2*L z k := Deq s2 (by
    --> k : Fin 3;  z : Cf n  ⊢ HasDerivAt (fun t => ‖L (z + t • ev i k)‖ ^ 2 + d) (2 * (L z).ofLp k) 0
    simp only [e']; refine HasDerivAt.add_const _ ?_
    --> ⊢ HasDerivAt (fun t => ‖L z + t • e3 k‖ ^ 2) (2 * (L z).ofLp k) 0
    simpa [e3,EuclideanSpace.inner_single_right] using (((hasDerivAt_id' (0:ℝ)).smul_const (e3 k)).const_add (L z)).norm_sq)
  have H := hU (Bd.c s3.continuous) a
  --> H : HI volume (fun z => (‖L z‖ ^ 2 + d)⁻¹ * f z ^ 2) (∫ (z : Cf n), (‖L z‖ ^ 2 + d)⁻¹ * f z ^ 2)
  refine ⟨_,?_,H⟩
  --> ⊢ ∫ (z : Cf n), (‖L z‖ ^ 2 + d)⁻¹ * f z ^ 2 ≤ 8 * TT f
  have := H.le (((hQ hf b0 a a).mul 8).add ((HI.sum univ fun k _ => ibp (((a.mul a.s).mul s3).mul (s1 k)) (ev i k)).mul 2)) fun z => by
    --> z : Cf n
    --> ⊢ (‖L z‖ ^ 2 + d)⁻¹ * f z ^ 2 ≤ 8 * (Kn hf f f z + 0 * (f z * f z)) + 2 * ∑ i_1, D (ev i i_1) (fun x => (L x).ofLp i_1 * ((‖L x‖ ^ 2 + d)⁻¹ * (f x * f x))) z
    have k : ∑ k, hf i*(D (ev i k) f z*D (ev i k) f z) ≤ Kn hf f f z := single_le_sum (f := fun i => ∑ k, hf i*(D (ev i k) f z*D (ev i k) f z)) (fun _ _ => sum_nonneg fun _ _ => mul_nonneg (by simp [hf]) (mul_self_nonneg _)) (mem_univ i)
    have p : 0 < ‖L z‖^2+d := by positivity
    simp only [D_mul (s1 _) (s3.mul (a.s.mul a.s)),D_mul s3 (a.s.mul a.s),D_mul a.s a.s,d1,D_ch s2 (hasDerivAt_inv p.ne'),d2,← inv_pow]
    --> ⊢ (‖L z‖ ^ 2 + d)⁻¹ * f z ^ 2 ≤ 8 * (Kn hf f f z + 0 * (f z * f z)) + 2 * ∑ x, (1 * ((‖L z‖ ^ 2 + d)⁻¹ * (f z * f z)) + (L z).ofLp x * (-(‖L z‖ ^ 2 + d)⁻¹ ^ 2 * (2 * (L z).ofLp x) * (f z * f z) + (‖L z‖ ^ 2 + d)⁻¹ * (D (ev i x) f z * f z + f z * D (ev i x) f z)))
    have q := inv_mul_cancel₀ p.ne'
    --> q : (‖L z‖ ^ 2 + d)⁻¹ * (‖L z‖ ^ 2 + d) = 1
    generalize (‖L z‖^2+d)⁻¹ = u at *
    --> u : ℝ;  q : u * (‖L z‖ ^ 2 + d) = 1
    --> ⊢ u * f z ^ 2 ≤ 8 * (Kn hf f f z + 0 * (f z * f z)) + 2 * ∑ x, (1 * (u * (f z * f z)) + (L z).ofLp x * (-u ^ 2 * (2 * (L z).ofLp x) * (f z * f z) + u * …))
    simp only [Fin.sum_univ_three,hf,nsq] at k q ⊢
    --> k : 1 / 2 * (D (ev i 0) f z * D (ev i 0) f z) + 1 / 2 * (D (ev i 1) f z * D (ev i 1) f z) + 1 / 2 * (D (ev i 2) f z * D (ev i 2) f z) ≤ Kn hf f f z
    --> q : u * ((L z).ofLp 0 ^ 2 + (L z).ofLp 1 ^ 2 + (L z).ofLp 2 ^ 2 + d) = 1  ⊢ (long)
    have w (k) := sq_nonneg (2*D (ev i k) f z+L z k*u*f z)
    --> w : ∀ (k : Fin 3), 0 ≤ (2 * D (ev i k) f z + (L z).ofLp k * u * f z) ^ 2  ⊢ (long)
    linear_combination 8*k+w 0+w 1+w 2+5*u*f z^2*q+5*mul_nonneg h.le (sq_nonneg (u*f z))
  --> this : ∫ (z : Cf n), (‖L z‖ ^ 2 + d)⁻¹ * f z ^ 2 ≤ 8 * Q hf (fun x => 0) f f + 2 * ∑ i, 0
  simpa [TT] using this
def Ap (f U V : Cf n → ℝ) (c : ℝ) := ∃ a b, HI volume (fun z => U z*f z^2) a ∧ HI volume (fun z => V z*f z^2) b ∧ |a-b| ≤ c*(8*eps*TT f) ∧ |b| ≤ c*(TT f/330+660)
lemma Ap.sub {f U V U' V' : Cf n → ℝ} {c d} : Ap f U V c → Ap f U' V' d → Ap f (fun z => U z-U' z) (fun z => V z-V' z) (c+d) := by
  rintro ⟨a,b,h,k,l,m⟩ ⟨a',b',h',k',l',m'⟩
  --> a b : ℝ;  h : HI volume (fun z => U z * f z ^ 2) a;  k : HI volume (fun z => V z * f z ^ 2) b
  --> l : |a - b| ≤ c * (8 * eps * TT f);  m : |b| ≤ c * (TT f / 330 + 660);  a' b' : ℝ
  --> h' : HI volume (fun z => U' z * f z ^ 2) a';  k' : HI volume (fun z => V' z * f z ^ 2) b'
  --> l' : |a' - b'| ≤ d * (8 * eps * TT f);  m' : |b'| ≤ d * (TT f / 330 + 660)
  refine ⟨_,_,(h.sub h').cg (fun _ => by ring) rfl,(k.sub k').cg (fun _ => by ring) rfl,?_,?_⟩ <;> rw [abs_le] at * <;> constructor <;> linarith
lemma Ap.mul {f U V : Cf n → ℝ} {c} (d : ℝ) : Ap f U V c → Ap f (fun z => d*U z) (fun z => d*V z) (|d| *c) := by
  rintro ⟨a,b,h,k,l,m⟩
  --> a b : ℝ;  h : HI volume (fun z => U z * f z ^ 2) a;  k : HI volume (fun z => V z * f z ^ 2) b
  --> l : |a - b| ≤ c * (8 * eps * TT f);  m : |b| ≤ c * (TT f / 330 + 660)
  refine ⟨_,_,(h.mul d).cg (fun _ => by ring) rfl,(k.mul d).cg (fun _ => by ring) rfl,?_,?_⟩
  --> ⊢ |d * a - d * b| ≤ |d| * c * (8 * eps * TT f)
  · rw [← mul_sub,abs_mul,mul_assoc]; /-> ⊢ |d| * |a - b| ≤ |d| * (c * (8 * eps * TT f)) -/ gcongr
  --> ⊢ |d * b| ≤ |d| * c * (TT f / 330 + 660)
  · rw [abs_mul,mul_assoc]; /-> ⊢ |d| * |b| ≤ |d| * (c * (TT f / 330 + 660)) -/ gcongr
lemma Ap.sum {ι} [DecidableEq ι] (s : Finset ι) {f} {U V : ι → Cf n → ℝ} {c : ι → ℝ} (h : ∀ i ∈ s, Ap f (U i) (V i) (c i)) : Ap f (fun z => ∑ i ∈ s, U i z) (fun z => ∑ i ∈ s, V i z) (∑ i ∈ s, c i) := by
  induction s using Finset.induction with
  --> h : ∀ i ∈ ∅, Ap f (U i) (V i) (c i)
  --> ⊢ Ap f (fun z => ∑ i ∈ ∅, U i z) (fun z => ∑ i ∈ ∅, V i z) (∑ i ∈ ∅, c i)
  | empty => exact ⟨0,0,by simp [HI]⟩
  --> a : ι;  k : a ∉ s
  --> ih : (∀ i ∈ s, Ap f (U i) (V i) (c i)) → Ap f (fun z => ∑ i ∈ s, U i z) (fun z => ∑ i ∈ s, V i z) (∑ i ∈ s, c i)
  --> h : ∀ i ∈ insert a s, Ap f (U i) (V i) (c i)
  --> ⊢ Ap f (fun z => ∑ i ∈ insert a s, U i z) (fun z => ∑ i ∈ insert a s, V i z) (∑ i ∈ insert a s, c i)
  | insert a s k ih => simpa [sum_insert k] using (h a (by simp)).sub ((ih fun i k => h i (by simp [k])).mul (-1))
lemma ap1 {f : Cf 10 → ℝ} {m} (hm : 0 ≤ m) (S : Sta 5 f) (i) (L : Cf 10 → Space) (s : ContDiff ℝ (⊤:ℕ∞) L) (e : ∀ z v, L (z+Pi.single i v) = L z+v) : Ap f (fun z => vm m ‖L z‖) (fun z => ve m (L z)) 1 := by
  have a := S.t
  --> a : Ts f
  have c := s.continuous
  --> c : Continuous L
  have fc := a.c
  --> fc : Continuous f
  have ae : ∀ᵐ z : Cf 10, L z ≠ 0 := by
    have := (volume_preserving_piFinSuccAbove (fun _ => Space) i)
    --> this : MeasurePreserving (⇑(MeasurableEquiv.piFinSuccAbove (fun x => Space) i)) volume volume
    have k : ∀ᵐ p : Space × Cf 9 ∂(volume.prod volume), p.1 ≠ -L (i.insertNth 0 p.2) := by
      have ms : MeasurableSet {p : Space × Cf 9 | p.1 ≠ -L (i.insertNth 0 p.2)} := (isOpen_ne_fun (by fun_prop) (by fun_prop)).measurableSet
      rw [Measure.ae_prod_iff_ae_ae ms,Measure.ae_ae_comm ms]; /-> ⊢ ∀ᵐ (y : Cf 9) (x : Space), (x, y).1 ≠ -L (i.insertNth 0 (x, y).2) -/ exact .of_forall fun Y => Measure.ae_ne volume (-L (i.insertNth 0 Y))
    filter_upwards [this.quasiMeasurePreserving.ae k] with z h k
    --> z : Cf 10
    --> h : ((MeasurableEquiv.piFinSuccAbove (fun x => Space) i) z).1 ≠ -L (i.insertNth 0 ((MeasurableEquiv.piFinSuccAbove (fun x => Space) i) z).2)
    --> k : L z = 0  ⊢ False
    apply h
    --> ⊢ ((MeasurableEquiv.piFinSuccAbove (fun x => Space) i) z).1 = -L (i.insertNth 0 ((MeasurableEquiv.piFinSuccAbove (fun x => Space) i) z).2)
    show z i = -L (i.insertNth 0 (i.removeNth z))
    rw [eq_neg_iff_add_eq_zero,add_comm,← e,Fin.insertNth_removeNth]; convert k using 2
    --> ⊢ Function.update z i 0 + Pi.single i (z i) = z
    funext j; /-> j : Fin 10  ⊢ (Function.update z i 0 + Pi.single i (z i)) j = z j -/ by_cases h : j=i <;> simp [h]
  choose b hb H using fun k : ℕ => hardy0 a i L s e (d := 1/(k+1)) (by positivity)
  --> b : ℕ → ℝ;  hb : ∀ (k : ℕ), b k ≤ 8 * TT f
  --> H : ∀ (k : ℕ), HI volume (fun z => (‖L z‖ ^ 2 + 1 / (↑k + 1))⁻¹ * f z ^ 2) (b k)
  have t : ∀ᵐ z : Cf 10, Filter.Tendsto (fun k : ℕ => ENNReal.ofReal ((‖L z‖^2+1/(k+1))⁻¹*f z^2)) Filter.atTop (nhds (ENNReal.ofReal ((‖L z‖^2+0)⁻¹*f z^2))) :=
    ae.mono fun z h => ENNReal.tendsto_ofReal (((tendsto_one_div_add_atTop_nhds_zero_nat.const_add _).inv₀ (by simpa)).mul_const _)
  have l := le_of_tendsto' (b := ENNReal.ofReal (8*TT f)) (lintegral_tendsto_of_tendsto_of_monotone (fun k => (H k).1.aemeasurable.ennreal_ofReal) (.of_forall fun z j k h => by dsimp only; gcongr) t) fun k => by
    --> k : ℕ
    --> ⊢ ∫⁻ (x : Cf 10), ENNReal.ofReal ((‖L x‖ ^ 2 + 1 / (↑k + 1))⁻¹ * f x ^ 2) ≤ ENNReal.ofReal (8 * TT f)
    rw [← ofReal_integral_eq_lintegral_ofReal (H k).1 (.of_forall fun z => by positivity),(H k).2]; /-> ⊢ ENNReal.ofReal (b k) ≤ ENNReal.ofReal (8 * TT f) -/ exact ENNReal.ofReal_le_ofReal (hb k)
  --> l : ∫⁻ (x : Cf 10), ENNReal.ofReal ((‖L x‖ ^ 2 + 0)⁻¹ * f x ^ 2) ≤ ENNReal.ofReal (8 * TT f)
  simp only [add_zero] at l
  --> l : ∫⁻ (x : Cf 10), ENNReal.ofReal ((‖L x‖ ^ 2)⁻¹ * f x ^ 2) ≤ ENNReal.ofReal (8 * TT f)
  have p : 0 ≤ᵐ[volume] fun z => (‖L z‖^2)⁻¹*f z^2 := .of_forall fun z => by positivity
  have I : Integrable fun z => (‖L z‖^2)⁻¹*f z^2 := ⟨Measurable.aestronglyMeasurable (by fun_prop),(hasFiniteIntegral_iff_ofReal p).2 (l.trans_lt ENNReal.ofReal_lt_top)⟩
  rw [← ofReal_integral_eq_lintegral_ofReal I p,ENNReal.ofReal_le_ofReal_iff (by linarith [TT_pos f])] at l
  --> l : ∫ (x : Cf 10), (‖L x‖ ^ 2)⁻¹ * f x ^ 2 ≤ 8 * TT f
  have J : Integrable fun z => ve m (L z)*f z^2 := by intg
  have ep := eps_pos
  --> ep : 0 < eps
  have g (x : Space) : ‖x‖ ≤ de x := Real.le_sqrt_of_sq_le (by nlinarith)
  have A : ∀ᵐ z : Cf 10, ‖(vm m ‖L z‖-ve m (L z))*f z^2‖ ≤ eps*((‖L z‖^2)⁻¹*f z^2) := ae.mono fun z h => by
    --> z : Cf 10;  h : L z ≠ 0  ⊢ ‖(vm m ‖L z‖ - ve m (L z)) * f z ^ 2‖ ≤ eps * ((‖L z‖ ^ 2)⁻¹ * f z ^ 2)
    have p := norm_pos_iff.2 h
    --> p : 0 < ‖L z‖
    rw [norm_mul,Real.norm_of_nonneg (sq_nonneg _),ve,Real.norm_of_nonneg (sub_nonneg.2 (vm_mono hm p (g _))),← mul_assoc]
    --> ⊢ (vm m ‖L z‖ - vm m (de (L z))) * f z ^ 2 ≤ eps * (‖L z‖ ^ 2)⁻¹ * f z ^ 2
    gcongr ?_*_
    --> ⊢ vm m ‖L z‖ - vm m (de (L z)) ≤ eps * (‖L z‖ ^ 2)⁻¹
    have u : de (L z) ≤ ‖L z‖+eps := Real.sqrt_le_iff.2 ⟨by positivity,by nlinarith⟩
    have : 1/‖L z‖-1/(‖L z‖+eps) ≤ eps*(‖L z‖^2)⁻¹ := by field_simp; /-> ⊢ ‖L z‖ * (‖L z‖ + eps - ‖L z‖) ≤ eps * (‖L z‖ + eps) -/ nlinarith
    linarith [vm_lip (m := m) p (g _),one_div_le_one_div_of_le (de_pos _) u]
  have K := (I.const_mul eps).mono' (Measurable.aestronglyMeasurable (by unfold vm; fun_prop)) A
  --> K : Integrable (fun a => (vm m ‖L a‖ - ve m (L a)) * f a ^ 2) volume
  refine ⟨_,_,((hi K).add (hi J)).cg (fun _ => by ring) rfl,hi J,?_,?_⟩
  --> ⊢ |((∫ (x : Cf 10), (vm m ‖L x‖ - ve m (L x)) * f x ^ 2) + ∫ (x : Cf 10), ve m (L x) * f x ^ 2) - ∫ (x : Cf 10), (fun z => ve m (L z)) x * f x ^ 2| ≤ 1 * (8 * eps * TT f)
  · rw [add_sub_cancel_right]; refine (norm_integral_le_of_norm_le (I.const_mul eps) A).trans ?_
    --> ⊢ ∫ (x : Cf 10), eps * ((‖L x‖ ^ 2)⁻¹ * f x ^ 2) ≤ 1 * (8 * eps * TT f)
    rw [integral_const_mul]; /-> ⊢ eps * ∫ (a : Cf 10), (‖L a‖ ^ 2)⁻¹ * f a ^ 2 ≤ 1 * (8 * eps * TT f) -/ nlinarith
  --> ⊢ |∫ (x : Cf 10), (fun z => ve m (L z)) x * f x ^ 2| ≤ 1 * (TT f / 330 + 660)
  · have M := ((hi I).mul (1/2640)).add ((hN a).mul 660)
    --> M : HI volume (fun x => 1 / 2640 * ((‖L x‖ ^ 2)⁻¹ * f x ^ 2) + 660 * f x ^ 2) ((1 / 2640 * ∫ (x : Cf 10), (‖L x‖ ^ 2)⁻¹ * f x ^ 2) + 660 * ∫ (z : Cf 10), f z ^ 2)
    refine (norm_integral_le_of_norm_le (f := fun z => ve m (L z)*f z^2) M.1 (ae.mono fun z h => ?_)).trans (by rw [M.2,S.o]; /-> ⊢ (1 / 2640 * ∫ (x : Cf 10), (‖L x‖ ^ 2)⁻¹ * f x ^ 2) + 660 * 1 ≤ 1 * (TT f / 330 + 660) -/ linarith)
    --> z : Cf 10;  h : L z ≠ 0
    --> ⊢ ‖ve m (L z) * f z ^ 2‖ ≤ 1 / 2640 * ((‖L z‖ ^ 2)⁻¹ * f z ^ 2) + 660 * f z ^ 2
    have p := norm_pos_iff.2 h
    --> p : 0 < ‖L z‖
    rw [norm_mul,Real.norm_of_nonneg (sq_nonneg _),ve,Real.norm_of_nonneg (vm_pos (de_pos _)).le]
    --> ⊢ vm m (de (L z)) * f z ^ 2 ≤ 1 / 2640 * ((‖L z‖ ^ 2)⁻¹ * f z ^ 2) + 660 * f z ^ 2
    have := (vm_mono hm p (g _)).trans (vm_le hm p)
    --> this : vm m (de (L z)) ≤ 1 / ‖L z‖
    linear_combination f z^2*this+sq_nonneg ((‖L z‖⁻¹-1320)*f z)/2640
lemma flat : ∃ f : Cf 10 → ℝ, Sta 5 f ∧ TT f ≤ 1 := by
  obtain ⟨f,a,p,o⟩ := exSta 10 5
  --> f : Cf 10 → ℝ;  a : Ts f;  p : Pauli 5 f;  o : ∫ (z : Cf 10), f z ^ 2 = 1
  have t := TT_pos f
  --> t : 0 ≤ TT f
  obtain ⟨s,s0,s1⟩ : ∃ s : ℝ, 0 < s ∧ s^2*TT f ≤ 1 := ⟨1/(TT f+1),by positivity,by field_simp; /-> ⊢ TT f ≤ (TT f + 1) ^ 2 -/ nlinarith⟩
  have b : Ts fun z => f (s•z) := ⟨a.s.comp (by fun_prop),a.k.comp_smul s0.ne'⟩
  obtain ⟨c,c0,I⟩ : ∃ c : ℝ, 0 < c ∧ ∀ F : Cf 10 → ℝ, ∫ z, F (s•z) = c*∫ z, F z := ⟨_,by positivity,fun F => Measure.integral_comp_smul volume F s⟩
  have e := I fun z => f z^2
  --> e : ∫ (z : Cf 10), f (s • z) ^ 2 = c * ∫ (z : Cf 10), f z ^ 2
  rw [o,mul_one] at e
  --> e : ∫ (z : Cf 10), f (s • z) ^ 2 = c
  obtain ⟨g,k,l⟩ := normz b (up := 5) (fun i j x y z => p i j x y (s•z)) (by rwa [e])
  --> g : Cf 10 → ℝ;  k : Sta 5 g
  --> l : ∀ (U : Cf 10 → ℝ), Q hf U g g = (Q hf U (fun z => f (s • z)) fun z => f (s • z)) / ∫ (z : Cf 10), f (s • z) ^ 2
  refine ⟨g,k,le_of_eq_of_le ?_ s1⟩
  --> ⊢ TT g = s ^ 2 * TT f
  rw [TT,l,e,div_eq_iff c0.ne',mul_assoc,mul_comm _ c,TT,Q,Q,← I,← integral_const_mul]
  --> ⊢ ∫ (z : Cf 10), Kn hf (fun z => f (s • z)) (fun z => f (s • z)) z + 0 * (f (s • z) * f (s • z)) = ∫ (a : Cf 10), s ^ 2 * (Kn hf f f (s • a) + 0 * (f (s • a) * f (s • a)))
  refine icg fun z => ?_
  --> z : Cf 10  ⊢ … = s ^ 2 * (Kn hf f f (s • z) + 0 * (f (s • z) * f (s • z)))
  have (v : Cf 10) : D v (fun z => f (s•z)) z = s*D v f (s•z) := by
    rw [D_comp a.s (fun z => s•z) (s•v) (by fun_prop) (fun t => by module)]; /-> ⊢ D (s • v) f (s • z) = s * D v f (s • z) -/ simp [D]
  simp only [Kn,this,zero_mul,add_zero,mul_sum]; /-> ⊢ ∑ x, ∑ x_1, hf x * (s * D (ev x x_1) f (s • z) * (s * D (ev x x_1) f (s • z))) = ∑ x, ∑ i, s ^ 2 * (hf x * (D (ev x i) f (s • z) * D (ev x i) f (s • z))) -/ exact sum_congr rfl fun _ _ => sum_congr rfl fun _ _ => by ring
lemma reg {m E} (hm : 0 ≤ m) (G : Gr 5 (Up (n := 10) (ve m)) E) : |(screened (vm m) 10 5 nuclei).groundEnergy-(E+screenedRepulsion (vm m) nuclei)| ≤ 0.0000006 := by
  set P := screened (vm m) 10 5 nuclei
  --> ⊢ |P.groundEnergy - (E + screenedRepulsion (vm m) nuclei)| ≤ 6e-7
  set N := screenedRepulsion (vm m) nuclei
  --> ⊢ |P.groundEnergy - (E + N)| ≤ 6e-7
  have key (f) (S : Sta 5 f) : ∃ b, Q hf (fun z => Up (ve m) z-E) f f = TT f+b-E ∧ |P.energy f-(TT f+b+N)| ≤ 1320*eps*TT f ∧ |b| ≤ TT f/2+108900 := by
    obtain ⟨a,b,h,k,l,r⟩ := Ap.sum univ fun i _ => (Ap.sum (Iio i) fun j h => ap1 hm S i (fun z => z i-z j) (by fun_prop) fun z v => by simp [(mem_Iio.1 h).ne]; abel).sub
      (Ap.sum (range 5) fun A _ => (ap1 hm S i (fun z => z i-ps A) (by fun_prop) fun z v => by simp; abel).mul (Z A))
    --> a b : ℝ
    --> h : HI volume (fun z => (fun z => ∑ i, (∑ i_1 < i, vm m ‖z i - z i_1‖ - ∑ i_1 ∈ range 5, Z i_1 * vm m ‖z i - ps i_1‖)) z * f z ^ 2) a
    --> k : HI volume (fun z => (fun z => ∑ i, (∑ i_1 < i, ve m (z i - z i_1) - ∑ i_1 ∈ range 5, Z i_1 * ve m (z i - ps i_1))) z * f z ^ 2) b
    --> l : |a - b| ≤ (∑ i, (∑ i < i, 1 + ∑ i ∈ range 5, |Z i| * 1)) * (8 * eps * TT f)
    --> r : |b| ≤ (∑ i, (∑ i < i, 1 + ∑ i ∈ range 5, |Z i| * 1)) * (TT f / 330 + 660)
    have c : ∑ i : Fin 10, (∑ j ∈ Iio i, (1:ℝ)+∑ A ∈ range 5, |Z A| *1) = 165 := by
      simp only [sum_const,Fin.card_Iio]; /-> ⊢ ∑ x, (↑x • 1 + ∑ A ∈ range 5, |Z A| * 1) = 165 -/ norm_num [Fin.sum_univ_succ,sum_range_succ,Z]
    rw [c] at l r
    --> l : |a - b| ≤ 165 * (8 * eps * TT f);  r : |b| ≤ 165 * (TT f / 330 + 660)
    have T : HI _ _ (TT f) := hQ hf b0 S.t S.t
    --> T : HI volume (fun z => Kn hf f f z + 0 * (f z * f z)) (TT f)
    have e : P.energy f = TT f+a+N*∫ z, f z^2 := ((T.add h).add ((hN S.t).mul N)).eq fun z => by
      --> z : Cf 10
      --> ⊢ kinetic P.mass f z + P.potential z * f z ^ 2 = Kn hf f f z + 0 * (f z * f z) + (fun z => ∑ i, (∑ i_1 < i, vm m ‖z i - z i_1‖ - ∑ i_1 ∈ range 5, Z i_1 * vm m ‖z i - ps i_1‖)) z * f z ^ 2 + N * f z ^ 2
      have : kinetic P.mass f z = Kn hf f f z := sum_congr rfl fun _ _ => sum_congr rfl fun _ _ => by simp only [P,screened,hf,D,ev,e3]; /-> x✝³ : Fin 10;  x✝² : x✝³ ∈ univ;  x✝¹ : Fin 3;  x✝ : x✝¹ ∈ univ  ⊢ (fderiv ℝ f z) (Pi.single x✝³ (EuclideanSpace.single x✝¹ 1)) ^ 2 / (2 * 1) = 1 / 2 * ((fderiv ℝ f z) (Pi.single x✝³ (EuclideanSpace.single x✝¹ 1)) * (fderiv ℝ f z) (Pi.single x✝³ (EuclideanSpace.single x✝¹ 1))) -/ ring
      have u (x : Space) : (nuclei.map fun n => n.1*vm m ‖x-n.2‖).sum = ∑ A ∈ range 5, Z A*vm m ‖x-ps A‖ := by simp [nuclei,sum_range_succ,Z,ps,ny,nz,add_assoc]
      rw [this]; simp only [P,screened,u,N]; /-> ⊢ Kn hf f f z + (screenedRepulsion (vm m) nuclei + ∑ x, (∑ j < x, vm m ‖z x - z j‖ - ∑ A ∈ range 5, Z A * vm m ‖z x - ps A‖)) * f z ^ 2 = Kn hf f f z + 0 * (f z * f z) + (∑ x, (∑ j < x, vm m ‖z x - z j‖ - ∑ A ∈ range 5, Z A * vm m ‖z x - ps A‖)) * f z ^ 2 + screenedRepulsion (vm m) nuclei * f z ^ 2 -/ ring
    refine ⟨b,?_,?_,by linarith⟩
    --> ⊢ Q hf (fun z => Up (ve m) z - E) f f = TT f + b - E
    · rw [Q_sh (by bd) _ S.t,S.o,mul_one]; congr 1; /-> ⊢ Q hf (Up (ve m)) f f = TT f + b -/ exact (T.add k).eq fun z => by simp only [Up,Vn]; /-> z : Cf 10  ⊢ Kn hf f f z + (∑ i, (∑ j < i, ve m (z i - z j) - ∑ A ∈ range 5, Z A * ve m (z i - ps A))) * (f z * f z) = Kn hf f f z + 0 * (f z * f z) + (∑ i, (∑ j < i, ve m (z i - z j) - ∑ A ∈ range 5, Z A * ve m (z i - ps A))) * f z ^ 2 -/ ring
    --> ⊢ |P.energy f - (TT f + b + N)| ≤ 1320 * eps * TT f
    · rw [e,S.o]; /-> ⊢ |TT f + a + N * 1 - (TT f + b + N)| ≤ 1320 * eps * TT f -/ convert l using 1 <;> ring_nf
  have hE : E ≤ 108902 := by
    obtain ⟨f,s,t⟩ := flat
    --> f : Cf 10 → ℝ;  s : Sta 5 f;  t : TT f ≤ 1
    obtain ⟨b,h,_,k⟩ := key f s
    --> b : ℝ;  h : Q hf (fun z => Up (ve m) z - E) f f = TT f + b - E
    --> left✝ : |P.energy f - (TT f + b + N)| ≤ 1320 * eps * TT f;  k : |b| ≤ TT f / 2 + 108900
    linarith [G.1 f s.t s.p,le_abs_self b]
  simp only [abs_le,eps] at key ⊢
  --> key : ∀ (f : Cf 10 → ℝ), Sta 5 f → ∃ b, … ∧ (-(1320 * 1e-15 * TT f) ≤ P.energy f - (TT f + b + N) ∧ P.energy f - (TT f + b + N) ≤ 1320 * 1e-15 * TT f) ∧ -(TT f / 2 + 108900) ≤ b ∧ b ≤ TT f / 2 + 108900
  --> ⊢ -6e-7 ≤ P.groundEnergy - (E + N) ∧ P.groundEnergy - (E + N) ≤ 6e-7
  have lo : ∀ x ∈ P.energy '' {f | P.IsState f}, E+N-0.0000006 ≤ x := by
    rintro _ ⟨f,⟨a,b,c,d⟩,rfl⟩
    --> f : (Fin 10 → Space) → ℝ;  a : ContDiff ℝ (↑⊤) f;  b : HasCompactSupport f;  c : P.Allowed f
    --> d : ∫ (x : Fin 10 → Space), f x ^ 2 = 1  ⊢ E + N - 6e-7 ≤ P.energy f
    obtain ⟨_,h,k,l⟩ := key f ⟨⟨a,b⟩,c,d⟩
    --> h : Q hf (fun z => Up (ve m) z - E) f f = TT f + w✝ - E
    --> k : -(1320 * 1e-15 * TT f) ≤ P.energy f - (TT f + w✝ + N) ∧ P.energy f - (TT f + w✝ + N) ≤ 1320 * 1e-15 * TT f
    --> l : -(TT f / 2 + 108900) ≤ w✝ ∧ w✝ ≤ TT f / 2 + 108900
    linarith [G.1 f ⟨a,b⟩ c,k.1,l.1]
  obtain ⟨f,s,t⟩ := G.2 1e-9 (by norm_num)
  --> f : Cf 10 → ℝ;  s : Sta 5 f;  t : Q hf (fun z => Up (ve m) z - E) f f ≤ 1e-9
  have M : P.energy f ∈ P.energy '' {f | P.IsState f} := ⟨f,⟨s.t.s,s.t.k,s.p,s.o⟩,rfl⟩
  obtain ⟨_,h,k,l⟩ := key f s
  --> h : Q hf (fun z => Up (ve m) z - E) f f = TT f + w✝ - E
  --> k : -(1320 * 1e-15 * TT f) ≤ P.energy f - (TT f + w✝ + N) ∧ P.energy f - (TT f + w✝ + N) ≤ 1320 * 1e-15 * TT f
  --> l : -(TT f / 2 + 108900) ≤ w✝ ∧ w✝ ≤ TT f / 2 + 108900
  unfold Particles.groundEnergy
  --> ⊢ -6e-7 ≤ sInf (P.energy '' {ψ | P.IsState ψ}) - (E + N) ∧ sInf (P.energy '' {ψ | P.IsState ψ}) - (E + N) ≤ 6e-7
  constructor <;> linarith [le_csInf ⟨_,M⟩ lo,csInf_le ⟨_,lo⟩ M,k.2,l.1]
def PD (k : Space → Space → ℝ) := ∀ f : Space → ℝ, Continuous f → CS f → 0 ≤ ∫ p : Space × Space, k p.1 p.2*(f p.1*f p.2)
lemma cs_pr {f g : Space → ℝ} (a : CS f) (b : CS g) : CS fun p : Space × Space => f p.1*g p.2 := by
  obtain ⟨r,a⟩ := cs_iff.1 a
  --> r : ℝ;  a : ∀ (x : Space), f x ≠ 0 → ‖x‖ ≤ r
  obtain ⟨s,b⟩ := cs_iff.1 b
  --> s : ℝ;  b : ∀ (x : Space), g x ≠ 0 → ‖x‖ ≤ s
  exact cs_iff.2 ⟨max r s,fun p h => max_le_max (a _ (left_ne_zero_of_mul h)) (b _ (right_ne_zero_of_mul h))⟩
lemma PD.mix {T : Type} [MeasurableSpace T] (μ : Measure T) [SFinite μ] {k : Space → Space → ℝ} (h : T → Space → Space → ℝ) (m : Measurable fun p : (Space × Space) × T => h p.2 p.1.1 p.1.2)
    (c : Continuous fun p : Space × Space => k p.1 p.2) (p : ∀ t x y, 0 ≤ h t x y) (kp : ∀ x y, 0 < k x y) {C : ℝ} (hC : 0 < C) (e : ∀ x y, ∫ t, h t x y ∂μ = C*k x y) (H : ∀ᵐ t ∂μ, PD (h t)) : PD k := by
  intro f a b
  --> f : Space → ℝ;  a : Continuous f;  b : CS f  ⊢ 0 ≤ ∫ (p : Space × Space), k p.1 p.2 * (f p.1 * f p.2)
  have I : Integrable (Function.uncurry fun (p : Space × Space) t => h t p.1 p.2*(f p.1*f p.2)) (volume.prod μ) := by
    refine (integrable_prod_iff (m.mul (by fun_prop)).aestronglyMeasurable).2 ⟨.of_forall fun q => ?_,?_⟩
    --> q : Space × Space
    --> ⊢ Integrable (fun y => ((fun p => h p.2 p.1.1 p.1.2) * fun a => f a.1.1 * f a.1.2) (q, y)) μ
    · exact (Integrable.of_integral_ne_zero (by rw [e]; exact (mul_pos hC (kp _ _)).ne') : Integrable (fun t => h t q.1 q.2) μ).mul_const (f q.1*f q.2)
    --> ⊢ Integrable (fun x => ∫ (y : T), ‖((fun p => h p.2 p.1.1 p.1.2) * fun a => f a.1.1 * f a.1.2) (x, y)‖ ∂μ) volume
    · simp only [Function.uncurry,Pi.mul_apply,norm_mul (h _ _ _),Real.norm_of_nonneg (p _ _ _),integral_mul_const,e]
      --> ⊢ Integrable (fun x => C * k x.1 x.2 * ‖f x.1 * f x.2‖) volume
      exact Continuous.integrable_of_hasCompactSupport ((continuous_const.mul c).mul (by fun_prop)) (cs_r (cs_pr b b).norm)
  have := integral_integral_swap I
  --> this : ∫ (x : Space × Space), ∫ (y : T), h y x.1 x.2 * (f x.1 * f x.2) ∂μ = ∫ (y : T), ∫ (x : Space × Space), h y x.1 x.2 * (f x.1 * f x.2) ∂μ
  simp only [integral_mul_const,e,mul_assoc C,integral_const_mul] at this
  --> this : C * ∫ (a : Space × Space), k a.1 a.2 * (f a.1 * f a.2) = …
  exact nonneg_of_mul_nonneg_right (this ▸ integral_nonneg_of_ae (H.mono fun t h => h f a b)) hC
open Real in
lemma pdg {a : ℝ} (h : 0 < a) : PD fun x y => exp (-a*‖x-y‖^2) := by
  refine PD.mix volume (fun z x y => exp (-2*a*‖z-x‖^2)*exp (-2*a*‖z-y‖^2)) (by fun_prop) (by fun_prop) (by intros; positivity) (by intros; positivity) (C := ∫ z : Space, exp (-(4*a)*‖z‖^2)) ?_ (fun x y => ?_) (.of_forall fun z f _ _ => ?_)
  --> ⊢ 0 < ∫ (z : Space), rexp (-(4 * a) * ‖z‖ ^ 2)
  · rw [GaussianFourier.integral_rexp_neg_mul_sq_norm (by positivity)]; /-> ⊢ 0 < (π / (4 * a)) ^ (↑(Module.finrank ℝ Space) / 2) -/ positivity
  --> x y : Space
  --> ⊢ ∫ (t : Space), rexp (-2 * a * ‖t - x‖ ^ 2) * rexp (-2 * a * ‖t - y‖ ^ 2) = (∫ (z : Space), rexp (-(4 * a) * ‖z‖ ^ 2)) * rexp (-a * ‖x - y‖ ^ 2)
  · rw [← integral_add_right_eq_self _ ((1/2:ℝ)•(x+y)),← integral_mul_const]; refine icg fun z => ?_
    --> z : Space
    --> ⊢ rexp (-2 * a * ‖z + (1 / 2) • (x + y) - x‖ ^ 2) * rexp (-2 * a * ‖z + (1 / 2) • (x + y) - y‖ ^ 2) = rexp (-(4 * a) * ‖z‖ ^ 2) * rexp (-a * ‖x - y‖ ^ 2)
    simp only [← exp_add,nsq]; congr 1; simp; ring
  --> z : Space;  f : Space → ℝ;  x✝¹ : Continuous f;  x✝ : CS f
  --> ⊢ 0 ≤ ∫ (p : Space × Space), (fun x y => rexp (-2 * a * ‖z - x‖ ^ 2) * rexp (-2 * a * ‖z - y‖ ^ 2)) p.1 p.2 * (f p.1 * f p.2)
  · have := mul_self_nonneg (∫ x, exp (-2*a*‖z-x‖^2)*f x)
    --> this : 0 ≤ (∫ (x : Space), rexp (-2 * a * ‖z - x‖ ^ 2) * f x) * ∫ (x : Space), rexp (-2 * a * ‖z - x‖ ^ 2) * f x
    rw [← integral_prod_mul] at this; /-> this : 0 ≤ ∫ (z_1 : Space × Space), rexp (-2 * a * ‖z - z_1.1‖ ^ 2) * f z_1.1 * (rexp (-2 * a * ‖z - z_1.2‖ ^ 2) * f z_1.2) ∂volume.prod volume -/ exact this.trans_eq (icg fun _ => by ring)
open Real in
lemma glas {a b : ℝ} (ha : 0 < a) (hb : 0 < b) : ∫ t in Set.Ioi 0, exp (-(a*t-b/t)^2) = √π/(2*a) := by
  have d (t : ℝ) (h : t ∈ Set.Ioi 0) (c : ℝ) : HasDerivWithinAt (fun t => c/t) (-(c/t^2)) (Set.Ioi 0) t := by
    simpa [div_eq_mul_inv] using ((hasDerivAt_inv (ne_of_gt h)).const_mul c).hasDerivWithinAt
  have h1 := integral_image_eq_integral_abs_deriv_smul (f := fun t => a*t-b/t) measurableSet_Ioi (fun t h => ((hasDerivWithinAt_id t _).const_mul a).sub (d t h b))
    (StrictMonoOn.injOn fun x (h : 0 < x) y _ k => by show a*x-b/x < a*y-b/y; gcongr) (fun u => exp (-1*u^2))
  --> h1 : ∫ (x : ℝ) in (fun t => a * t - b / t) '' Set.Ioi 0, rexp (-1 * x ^ 2) = ∫ (x : ℝ) in Set.Ioi 0, |a * 1 - -(b / x ^ 2)| • rexp (-1 * (a * x - b / x) ^ 2)
  have h2 := integral_image_eq_integral_abs_deriv_smul measurableSet_Ioi (fun t h => d t h (b/a))
    (StrictAntiOn.injOn fun x (h : 0 < x) y _ k => by show b/a/y < b/a/x; gcongr) (fun t => a*exp (-(a*t-b/t)^2))
  --> h2 : ∫ (x : ℝ) in (fun t => b / a / t) '' Set.Ioi 0, a * rexp (-(a * x - b / x) ^ 2) = ∫ (x : ℝ) in Set.Ioi 0, |(-(b / a / x ^ 2))| • (a * rexp (-(a * (b / a / x) - b / (b / a / x)) ^ 2))
  have i1 : (fun t => a*t-b/t) '' Set.Ioi 0 = Set.univ := Set.eq_univ_of_forall fun u => by
    --> u : ℝ  ⊢ u ∈ (fun t => a * t - b / t) '' Set.Ioi 0
    have s := sq_sqrt (show 0 ≤ u^2+4*a*b by positivity)
    --> s : √(u ^ 2 + 4 * a * b) ^ 2 = u ^ 2 + 4 * a * b
    have p : -u < √(u^2+4*a*b) := lt_sqrt_of_sq_lt (by nlinarith)
    generalize √(u^2+4*a*b) = w at *
    --> w : ℝ;  s : w ^ 2 = u ^ 2 + 4 * a * b;  p : -u < w
    have : 0 < u+w := by linarith
    exact ⟨(u+w)/(2*a),by show 0 < (u+w)/(2*a); positivity,by field_simp; /-> ⊢ (u + w) ^ 2 - a * 2 ^ 2 * b = u * (u + w) * 2 -/ linarith⟩
  have i2 : (fun t => b/a/t) '' Set.Ioi 0 = Set.Ioi 0 := Set.ext fun u => ⟨by rintro ⟨t,h,rfl⟩; exact div_pos (div_pos hb ha) h,fun (h : 0 < u) => ⟨b/a/u,div_pos (div_pos hb ha) h,by field_simp⟩⟩
  rw [i1,Measure.restrict_univ,integral_gaussian] at h1
  --> h1 : √(π / 1) = ∫ (x : ℝ) in Set.Ioi 0, |a * 1 - -(b / x ^ 2)| • rexp (-1 * (a * x - b / x) ^ 2)
  have (t : ℝ) : |a+b/t^2| = a+b/t^2 := abs_of_pos (by positivity)
  simp only [div_one,mul_one,sub_neg_eq_add,this,smul_eq_mul,neg_one_mul] at h1
  --> h1 : √π = ∫ (x : ℝ) in Set.Ioi 0, (a + b / x ^ 2) * rexp (-(a * x - b / x) ^ 2)
  have I := Integrable.of_integral_ne_zero (h1 ▸ (by positivity : √π ≠ 0))
  --> I : Integrable (fun x => (a + b / x ^ 2) * rexp (-(a * x - b / x) ^ 2)) (volume.restrict (Set.Ioi 0))
  have J : IntegrableOn (fun t => a*exp (-(a*t-b/t)^2)) (Set.Ioi 0) := I.mono' (Measurable.aestronglyMeasurable (by fun_prop)) (.of_forall fun t => by rw [norm_of_nonneg (by positivity)]; gcongr; simp; /-> t : ℝ  ⊢ 0 ≤ b / t ^ 2 -/ positivity)
  have h3 := (h2.trans (setIntegral_congr_fun measurableSet_Ioi fun t (h : 0 < t) => by
    --> t : ℝ;  h : 0 < t
    --> ⊢ |(-(b / a / t ^ 2))| • (a * rexp (-(a * (b / a / t) - b / (b / a / t)) ^ 2)) = (a + b / t ^ 2) * rexp (-(a * t - b / t) ^ 2) - a * rexp (-(a * t - b / t) ^ 2)
    simp only [abs_neg,smul_eq_mul]; rw [abs_of_pos (by positivity),show (a*(b/a/t)-b/(b/a/t))^2 = (a*t-b/t)^2 by field_simp; ring]; field_simp; ring)).trans (integral_sub I J)
  --> h3 : ∫ (x : ℝ) in (fun t => b / a / t) '' Set.Ioi 0, a * rexp (-(a * x - b / x) ^ 2) = (∫ (a_1 : ℝ) in Set.Ioi 0, (a + b / a_1 ^ 2) * rexp (-(a * a_1 - b / a_1) ^ 2)) - ∫ (a_1 : ℝ) in Set.Ioi 0, a * rexp (-(a * a_1 - b / a_1) ^ 2)
  rw [i2,← h1,integral_const_mul] at h3
  --> h3 : a * ∫ (a_1 : ℝ) in Set.Ioi 0, rexp (-(a * a_1 - b / a_1) ^ 2) = √π - a * ∫ (a_1 : ℝ) in Set.Ioi 0, rexp (-(a * a_1 - b / a_1) ^ 2)
  rw [eq_div_iff (by positivity)]; /-> ⊢ (∫ (t : ℝ) in Set.Ioi 0, rexp (-(a * t - b / t) ^ 2)) * (2 * a) = √π -/ linarith
open Real in
lemma pdv : PD fun x y => ve mu (x-y) := by
  refine PD.mix (volume.restrict (Set.Ioi (0:ℝ))) (fun t x y => exp (-t^2*eps^2-(mu/2/t)^2)*exp (-t^2*‖x-y‖^2)) (by fun_prop) (by fun_prop) (by intros; positivity) (fun _ _ => vm_pos (de_pos _)) (C := √π/2) (by positivity) (fun x y => ?_) ((ae_restrict_mem measurableSet_Ioi).mono fun t (h : 0 < t) f a b => ?_)
  --> x y : Space
  --> ⊢ ∫ (t : ℝ) in Set.Ioi 0, rexp (-t ^ 2 * eps ^ 2 - (mu / 2 / t) ^ 2) * rexp (-t ^ 2 * ‖x - y‖ ^ 2) = √π / 2 * ve mu (x - y)
  · trans √π/(2*de (x-y))*exp (-mu*de (x-y))
    --> ⊢ … = √π / (2 * de (x - y)) * rexp (-mu * de (x - y))
    · rw [← glas (de_pos _) (half_pos mu_pos),← integral_mul_const]
      --> ⊢ … = ∫ (a : ℝ) in Set.Ioi 0, rexp (-(de (x - y) * a - mu / 2 / a) ^ 2) * rexp (-mu * de (x - y))
      refine setIntegral_congr_fun measurableSet_Ioi fun t (h : 0 < t) => ?_
      --> t : ℝ;  h : 0 < t  ⊢ … = rexp (-(de (x - y) * t - mu / 2 / t) ^ 2) * rexp (-mu * de (x - y))
      have : de (x-y)^2 = ‖x-y‖^2+eps^2 := sq_sqrt (by positivity)
      simp only [← exp_add]; congr 1; /-> ⊢ -t ^ 2 * eps ^ 2 - (mu / 2 / t) ^ 2 + -t ^ 2 * ‖x - y‖ ^ 2 = -(de (x - y) * t - mu / 2 / t) ^ 2 + -mu * de (x - y) -/ linear_combination t^2*this-mu*de (x-y)*mul_inv_cancel₀ h.ne'
    --> ⊢ √π / (2 * de (x - y)) * rexp (-mu * de (x - y)) = √π / 2 * ve mu (x - y)
    · unfold ve vm; /-> ⊢ √π / (2 * de (x - y)) * rexp (-mu * de (x - y)) = √π / 2 * (rexp (-mu * de (x - y)) / de (x - y)) -/ ring
  --> t : ℝ;  h : 0 < t;  f : Space → ℝ;  a : Continuous f;  b : CS f
  --> ⊢ 0 ≤ ∫ (p : Space × Space), (fun x y => rexp (-t ^ 2 * eps ^ 2 - (mu / 2 / t) ^ 2) * rexp (-t ^ 2 * ‖x - y‖ ^ 2)) p.1 p.2 * (f p.1 * f p.2)
  · simp only [mul_assoc,integral_const_mul]; /-> ⊢ 0 ≤ … * ∫ (a : Space × Space), rexp (-t ^ 2 * ‖a.1 - a.2‖ ^ 2) * (f a.1 * f a.2) -/ exact mul_nonneg (exp_pos _).le (pdg (pow_pos h 2) f a b)
end
end
section
open MeasureTheory Numerics Finset
noncomputable section
variable {n : ℕ}
def sw (a b : Fin n) (z : Cf n) : Cf n := z ∘ Equiv.swap a b
@[fun_prop] lemma sw_c (a b : Fin n) : Continuous (sw a b) := (smperm _).continuous
@[simp] lemma sw_sw (a b : Fin n) (z) : sw a b (sw a b z) = z := by funext i; /-> i : Fin n  ⊢ sw a b (sw a b z) i = z i -/ simp [sw]
lemma sw_conj (a b c d : Fin n) (z) : sw a b (sw c d z) = sw c d (sw (Equiv.swap c d a) (Equiv.swap c d b) z) := by
  funext i; /-> i : Fin n  ⊢ sw a b (sw c d z) i = sw c d (sw ((Equiv.swap c d) a) ((Equiv.swap c d) b) z) i -/ simp [sw,(Equiv.swap c d).injective.swap_apply]
@[simp] lemma sw_l (a b : Fin n) (z) : sw a b z a = z b := by simp [sw]
lemma sw_o {a b c : Fin n} (z) (h : c ≠ a) (k : c ≠ b) : sw a b z c = z c := by simp [sw,Equiv.swap_apply_of_ne_of_ne h k]
@[simp] lemma sw_0 (a b : Fin n) (z) : sw a.succ b.succ z 0 = z 0 := sw_o _ (Fin.succ_ne_zero _).symm (Fin.succ_ne_zero _).symm
lemma tl_sw (a b : Fin n) (z) : tl (sw a.succ b.succ z) = sw a b (tl z) := by funext i; /-> i : Fin n  ⊢ tl (sw a.succ b.succ z) i = sw a b (tl z) i -/ simp [tl,sw,(Fin.succ_injective n).swap_apply]
def Anti (A : Cf n → ℝ) (a b : Fin n) := ∀ z, A (sw a b z) = -A z
def An (S : Finset (Fin n)) (A : Cf (n+1) → ℝ) (z : Cf (n+1)) := A z-∑ j ∈ S, A (sw 0 j.succ z)
section
variable {S : Finset (Fin n)} {A : Cf (n+1) → ℝ}
lemma an0 (h : ∀ i ∈ S, ∀ j ∈ S, i ≠ j → Anti A i.succ j.succ) {j} (k : j ∈ S) : Anti (An S A) 0 j.succ := by
  intro z
  --> z : Cf (n + 1)  ⊢ An S A (sw 0 j.succ z) = -An S A z
  have : ∑ i ∈ S.erase j, A (sw 0 i.succ (sw 0 j.succ z)) = -∑ i ∈ S.erase j, A (sw 0 i.succ z) := by
    rw [← sum_neg_distrib]; refine sum_congr rfl fun i l => ?_
    --> i : Fin n;  l : i ∈ S.erase j  ⊢ A (sw 0 i.succ (sw 0 j.succ z)) = -A (sw 0 i.succ z)
    obtain ⟨l,m⟩ := mem_erase.1 l
    --> l : i ≠ j;  m : i ∈ S
    rw [← h i m j k l,sw_conj i.succ]; /-> ⊢ A (sw 0 i.succ (sw 0 j.succ z)) = A (sw 0 i.succ (sw ((Equiv.swap 0 i.succ) i.succ) ((Equiv.swap 0 i.succ) j.succ) z)) -/ simp [Equiv.swap_apply_def,l.symm]
  simp only [An,← add_sum_erase S _ k,this,sw_sw]; /-> ⊢ A (sw 0 j.succ z) - (A z + -∑ i ∈ S.erase j, A (sw 0 i.succ z)) = -(A z - (A (sw 0 j.succ z) + ∑ j ∈ S.erase j, A (sw 0 j.succ z))) -/ ring
lemma an1 {a b : Fin n} (h : Anti A a.succ b.succ) (k : a ∈ S ↔ b ∈ S) : Anti (An S A) a.succ b.succ := by
  intro z
  --> z : Cf (n + 1)  ⊢ An S A (sw a.succ b.succ z) = -An S A z
  have : ∑ i ∈ S, A (sw 0 i.succ (sw a.succ b.succ z)) = -∑ i ∈ S, A (sw 0 i.succ z) := by
    rw [← sum_neg_distrib]; refine sum_equiv (Equiv.swap a b) (fun i => by grind) fun i l => ?_
    --> i : Fin n;  l : i ∈ S  ⊢ A (sw 0 i.succ (sw a.succ b.succ z)) = -A (sw 0 ((Equiv.swap a b) i).succ z)
    rw [sw_conj,h,(Fin.succ_injective n).swap_apply,Equiv.swap_apply_of_ne_of_ne (Fin.succ_ne_zero _).symm (Fin.succ_ne_zero _).symm]
  simp only [An,this,h z]; /-> ⊢ -A z - -∑ i ∈ S, A (sw 0 i.succ z) = -(A z - ∑ j ∈ S, A (sw 0 j.succ z)) -/ ring
lemma anpos (b : Bd A) (c : CS A) (h : ∀ i ∈ S, ∀ j ∈ S, i ≠ j → Anti A i.succ j.succ) : 0 ≤ ∫ z, An S A z*A z := by
  have B : Bd (An S A) := b.sub (.sum fun j => b.comp (sw_c _ _))
  have H (j) (k : j ∈ S) : HI volume (fun z => An S A z*A (sw 0 j.succ z)) (-∫ z, An S A z*A z) := by
    refine ⟨(B.mul (b.comp (sw_c _ _))).int (cs_r (csperm c _)),?_⟩
    --> ⊢ ∫ (x : Cf (n + 1)), (fun z => An S A z * A (sw 0 j.succ z)) x = -∫ (z : Cf (n + 1)), An S A z * A z
    rw [← iperm (Equiv.swap 0 j.succ),← integral_neg]; refine icg fun z => ?_
    --> z : Cf (n + 1)
    --> ⊢ An S A (z ∘ ⇑(Equiv.swap 0 j.succ)) * A (sw 0 j.succ (z ∘ ⇑(Equiv.swap 0 j.succ))) = -(An S A z * A z)
    show An S A (sw _ _ z)*A (sw _ _ (sw _ _ z)) = _
    --> ⊢ An S A (sw 0 j.succ z) * A (sw 0 j.succ (sw 0 j.succ z)) = -(An S A z * A z)
    rw [an0 h k]; /-> ⊢ -An S A z * A (sw 0 j.succ (sw 0 j.succ z)) = -(An S A z * A z) -/ simp
  have := ((hi ((B.mul b).int (cs_r c))).sub (HI.sum S H)).pos fun z => by rw [← mul_sum,← mul_sub]; /-> z : Cf (n + 1)  ⊢ 0 ≤ An S A z * (A z - ∑ i ∈ S, A (sw 0 i.succ z)) -/ exact mul_self_nonneg _
  --> this : 0 ≤ ∫ (x : Cf (n + 1)), An S A x * A x ∂volume - ∑ i ∈ S, -∫ (z : Cf (n + 1)), An S A z * A z
  rw [sum_const,nsmul_eq_mul] at this; /-> this : 0 ≤ ∫ (x : Cf (n + 1)), An S A x * A x ∂volume - ↑(#S) * -∫ (z : Cf (n + 1)), An S A z * A z -/ nlinarith [(Nat.cast_nonneg S.card : (0:ℝ) ≤ _)]
lemma Ts.an (a : Ts A) (S) : Ts (An S A) := a.sub (.sum fun _ => a.perm _)
lemma anN (S : Finset (Fin n)) : ∃ C ≥ 0, ∀ A, Ts A → N1 (An S A) ≤ C*N1 A := by
  induction S using Finset.induction with
  --> ⊢ ∃ C ≥ 0, ∀ (A : Cf (n + 1) → ℝ), Ts A → N1 (An ∅ A) ≤ C * N1 A
  | empty => exact ⟨1,by simp,fun A _ => by unfold An; /-> A : Cf (n + 1) → ℝ;  x✝ : Ts A  ⊢ (N1 fun z => A z - ∑ j ∈ ∅, A (sw 0 j.succ z)) ≤ 1 * N1 A -/ simp⟩
  | insert j S h ih =>
    --> j : Fin n;  h : j ∉ S;  ih : ∃ C ≥ 0, ∀ (A : Cf (n + 1) → ℝ), Ts A → N1 (An S A) ≤ C * N1 A
    --> ⊢ ∃ C ≥ 0, ∀ (A : Cf (n + 1) → ℝ), Ts A → N1 (An (insert j S) A) ≤ C * N1 A
    obtain ⟨C,c,H⟩ := ih
    --> C : ℝ;  c : C ≥ 0;  H : ∀ (A : Cf (n + 1) → ℝ), Ts A → N1 (An S A) ≤ C * N1 A
    refine ⟨2*C+2,by linarith,fun A a => ?_⟩
    --> A : Cf (n + 1) → ℝ;  a : Ts A  ⊢ N1 (An (insert j S) A) ≤ (2 * C + 2) * N1 A
    have e : An (insert j S) A = fun z => An S A z-1*A (z ∘ Equiv.swap 0 j.succ) := by funext z; simp [An,h,sw]; /-> z : Cf (n + 1)  ⊢ A z - (A (z ∘ ⇑(Equiv.swap 0 j.succ)) + ∑ j ∈ S, A (z ∘ ⇑(Equiv.swap 0 j.succ))) = A z - ∑ j ∈ S, A (z ∘ ⇑(Equiv.swap 0 j.succ)) - A (z ∘ ⇑(Equiv.swap 0 j.succ)) -/ ring
    have p := N1_pos fun z => An S A z-(-1)*A (z ∘ Equiv.swap 0 j.succ)
    --> p : 0 ≤ N1 fun z => An S A z - -1 * A (z ∘ ⇑(Equiv.swap 0 j.succ))
    have := H A a
    --> this : N1 (An S A) ≤ C * N1 A
    rw [e]; unfold N1 at *
    --> H : ∀ (A : Cf (n + 1) → ℝ), Ts A → Q hf (fun x => 1) (An S A) (An S A) ≤ C * Q hf (fun x => 1) A A
    --> p : 0 ≤ Q hf (fun x => 1) (fun z => …) fun z => An S A z - -1 * A (z ∘ ⇑(Equiv.swap 0 j.succ))
    --> this : Q hf (fun x => 1) (An S A) (An S A) ≤ C * Q hf (fun x => 1) A A
    --> ⊢ (Q hf (fun x => 1) (fun z => An S A z - 1 * A (z ∘ ⇑(Equiv.swap 0 j.succ))) fun z => An S A z - 1 * A (z ∘ ⇑(Equiv.swap 0 j.succ))) ≤ (2 * C + 2) * Q hf (fun x => 1) A A
    rw [Q_quad b1 (a.an S) (a.perm _),Q_perm _ (fun _ => rfl) a a] at p ⊢; /-> p : 0 ≤ Q hf (fun x => 1) (An S A) (An S A) - 2 * -1 * Q hf (fun x => 1) (fun z => A (z ∘ ⇑(Equiv.swap 0 j.succ))) (An S A) + (-1) ^ 2 * Q hf (fun x => 1) A A  ⊢ Q hf (fun x => 1) (An S A) (An S A) - 2 * 1 * Q hf (fun x => 1) (fun z => A (z ∘ ⇑(Equiv.swap 0 j.succ))) (An S A) + 1 ^ 2 * Q hf (fun x => 1) A A ≤ (2 * C + 2) * Q hf (fun x => 1) A A -/ linarith
end
lemma cs_t {F : Cf (n+1) → ℝ} {a : Space → ℝ} {f : Cf n → ℝ} (h : CS a) (k : CS f) (l : ∀ z, F z ≠ 0 → a (z 0) ≠ 0 ∧ f (tl z) ≠ 0) : CS F := by
  obtain ⟨r,h⟩ := cs_iff.1 h
  --> r : ℝ;  h : ∀ (x : Space), a x ≠ 0 → ‖x‖ ≤ r
  obtain ⟨s,k⟩ := cs_iff.1 k
  --> s : ℝ;  k : ∀ (x : Cf n), f x ≠ 0 → ‖x‖ ≤ s
  exact cs_iff.2 ⟨max r s,fun z e => (pi_norm_le_iff_of_nonempty _).2 (Fin.cases (le_max_of_le_left (h _ (l z e).1)) fun i => le_max_of_le_right ((norm_le_pi_norm (tl z) i).trans (k _ (l z e).2)))⟩
def ten (a : Space → ℝ) (f : Cf n → ℝ) (z : Cf (n+1)) := a (z 0)*f (tl z)
lemma cs_ten {a} {f : Cf n → ℝ} (h : CS a) (k : CS f) : CS (ten a f) := cs_t h k fun _ => mul_ne_zero_iff.1
lemma Ts.tn {a} {f : Cf n → ℝ} (h : Ts a) (k : Ts f) : Ts (ten a f) := ⟨(h.s.comp (contDiff_apply ℝ Space 0)).mul (k.s.comp tl_s),cs_ten h.k k.k⟩
lemma D0a {a : Space → ℝ} (h : Sm a) (v z : Cf n) (i) : D v (fun z : Cf n => a (z i)) z = D (v i) a (z i) := D_comp h (fun z : Cf n => z i) _ (by fun_prop) fun _ => rfl
lemma sm_i {a : Space → ℝ} (h : Sm a) (i) : Sm fun z : Cf n => a (z i) := h.comp (contDiff_apply ℝ Space i)
lemma D0t {a} {f : Cf n → ℝ} (h : Ts a) (b : Ts f) (k z) : D (ev 0 k) (ten a f) z = ten (D (e3 k) a) f z := by
  unfold ten; rw [D_mul (g := fun z => f (tl z)) (sm_i h.s 0) (b.s.comp tl_s),D0a h.s,D_comp b.s tl 0 tl_s fun t => by funext i; simp [tl,ev]]; /-> ⊢ D (ev 0 k 0) a (z 0) * f (tl z) + a (z 0) * D 0 f (tl z) = D (e3 k) a (z 0) * f (tl z) -/ simp [ev]
lemma smcons (x : Space) : ContDiff ℝ (⊤:ℕ∞) fun Y : Cf n => (Fin.cons x Y : Cf (n+1)) := contDiff_pi.2 (Fin.cases contDiff_const fun i => contDiff_apply ℝ Space i)
lemma Ts.sl {f : Cf (n+1) → ℝ} (a : Ts f) (x) : Ts fun Y : Cf n => f (Fin.cons x Y) := by
  refine ⟨a.s.comp (smcons x),cs_iff.2 ((cs_iff.1 a.k).imp fun r h Y k => le_trans ?_ (h _ k))⟩
  --> r : ℝ;  h : ∀ (x : Cf (n + 1)), f x ≠ 0 → ‖x‖ ≤ r;  Y : Cf n;  k : f (Fin.cons x Y) ≠ 0
  --> ⊢ ‖Y‖ ≤ ‖Fin.cons x Y‖
  exact (pi_norm_le_iff_of_nonneg (norm_nonneg _)).2 fun i => norm_le_pi_norm (Fin.cons x Y : Cf (n+1)) i.succ
def w9 : Fin (n+1) → ℝ := Fin.cons 0 hf
lemma Kn9 (f g : Cf (n+1) → ℝ) (z) : Kn hf f g z = Kn w9 f g z+∑ k, 1/2*(D (ev 0 k) f z*D (ev 0 k) g z) := by
  unfold Kn; rw [Fin.sum_univ_succ,Fin.sum_univ_succ (n := n)]; /-> ⊢ ∑ k, hf 0 * (D (ev 0 k) f z * D (ev 0 k) g z) + ∑ i, ∑ k, hf i.succ * (D (ev i.succ k) f z * D (ev i.succ k) g z) = ∑ k, w9 0 * (D (ev 0 k) f z * D (ev 0 k) g z) + ∑ i, ∑ k, w9 i.succ * (D (ev i.succ k) f z * D (ev i.succ k) g z) + … -/ simp [w9,hf,add_comm]
lemma Qsl {U f : Cf (n+1) → ℝ} (u : Bd U) (a : Ts f) : Q w9 U f f = ∫ x, Q hf (fun Y : Cf n => U (Fin.cons x Y)) (fun Y => f (Fin.cons x Y)) (fun Y => f (Fin.cons x Y)) := by
  refine ((slice0 (hQ w9 u a a)).2.eq fun x => icg fun Y => ?_).symm
  --> x : Space;  Y : Cf n
  --> ⊢ Kn hf (fun Y => f (Fin.cons x Y)) (fun Y => f (Fin.cons x Y)) Y + (fun Y => U (Fin.cons x Y)) Y * ((fun Y => f (Fin.cons x Y)) Y * (fun Y => f (Fin.cons x Y)) Y) = Kn w9 f f (Fin.cons x Y) + U (Fin.cons x Y) * (f (Fin.cons x Y) * f (Fin.cons x Y))
  have (i : Fin n) (k : Fin 3) := D_comp (w := ev i k) (y := Y) a.s (fun Y : Cf n => (Fin.cons x Y : Cf (n+1))) (ev i.succ k) (smcons x) fun t => by
    --> i : Fin n;  k : Fin 3;  t : ℝ  ⊢ Fin.cons x (Y + t • ev i k) = Fin.cons x Y + t • ev i.succ k
    funext j; /-> j : Fin (n + 1)  ⊢ Fin.cons x (Y + t • ev i k) j = (Fin.cons x Y + t • ev i.succ k) j -/ cases j using Fin.cases <;> simp [ev,Pi.single_apply]
  --> this : ∀ (i : Fin n) (k : Fin 3), D (ev i k) (fun y => f (Fin.cons x y)) Y = D (ev i.succ k) f (Fin.cons x Y)
  unfold Kn; rw [Fin.sum_univ_succ (n := n)]; /-> ⊢ ∑ i, ∑ k, hf i * (D (ev i k) (fun Y => f (Fin.cons x Y)) Y * D (ev i k) (fun Y => f (Fin.cons x Y)) Y) + … = ∑ k, w9 0 * (D (ev 0 k) f (Fin.cons x Y) * D (ev 0 k) f (Fin.cons x Y)) + ∑ i, ∑ k, w9 i.succ * (D (ev i.succ k) f (Fin.cons x Y) * D (ev i.succ k) f (Fin.cons x Y)) + … -/ simp [this,w9]
lemma Qten {U f : Cf n → ℝ} {a} (u : Bd U) (h : Ts a) (b : Ts f) : Q w9 (fun z => U (tl z)) (ten a f) (ten a f) = (∫ x, a x^2)*Q hf U f f := by
  rw [Qsl (u.comp tl_c) (h.tn b)]; /-> ⊢ (∫ (x : Space), Q hf (fun Y => U (tl (Fin.cons x Y))) (fun Y => ten a f (Fin.cons x Y)) fun Y => ten a f (Fin.cons x Y)) = … -/ simp only [ten,tl_cons,Fin.cons_zero,Q_cm2 b,integral_mul_const]
lemma psl {f : Cf 10 → ℝ} (p : ∀ a b : Fin 9, a ≠ b → (a.val < 4 ↔ b.val < 4) → Anti f a.succ b.succ) (x) : Pauli 4 fun Y : Cf 9 => f (Fin.cons x Y) := by
  intro a b h k Y; dsimp only; rw [← p a b h k]; congr 1
  --> a b : Fin 9;  h : a ≠ b;  k : ↑a < 4 ↔ ↑b < 4;  Y : Fin 9 → Space
  --> ⊢ Fin.cons x (Y ∘ ⇑(Equiv.swap a b)) = sw a.succ b.succ (Fin.cons x Y)
  funext i; cases i using Fin.cases with
  --> ⊢ Fin.cons x (Y ∘ ⇑(Equiv.swap a b)) 0 = sw a.succ b.succ (Fin.cons x Y) 0
  | zero => simp
  --> i : Fin 9  ⊢ Fin.cons x (Y ∘ ⇑(Equiv.swap a b)) i.succ = sw a.succ b.succ (Fin.cons x Y) i.succ
  | succ i => simp [sw,(Fin.succ_injective 9).swap_apply]
lemma psu {f : Cf 10 → ℝ} (p : Pauli 5 f) (a b : Fin 9) (h : a ≠ b) (k : a.val < 4 ↔ b.val < 4) : Anti f a.succ b.succ := p _ _ (by simpa) (by simp only [Fin.val_succ]; /-> ⊢ ↑a + 1 < 5 ↔ ↑b + 1 < 5 -/ omega)
def S4 : Finset (Fin 9) := univ.filter (·.val < 4)
@[simp] lemma mS4 {j} : j ∈ S4 ↔ j.val < 4 := by simp [S4]
def sp (k : Fin 9) : ℕ := if k.val < 4 then 0 else 1
def tau (a : Space → ℝ) (x) := -1/2*∑ k, D (e3 k) (D (e3 k) a) x
lemma Ts.ta {a} (h : Ts a) : Ts (tau a) := (Ts.sum fun _ => (h.d _).d _).cm _
def Rs (B : Cf 9 → ℝ) (a : Space → ℝ) (f : Cf 9 → ℝ) (z : Cf 10) := An S4 (ten a f) z*(ten (tau a) f z+((∑ k : Fin 9, ve mu (z 0-z k.succ))-Vn (ve mu) (z 0)+B (tl z))*ten a f z)
lemma hRs {B a f} (b : Bd B) (h : Ts a) (k : Ts f) : HI volume (Rs B a f) (∫ z, Rs B a f z) := by
  have := (h.tn k).an S4; have := h.tn k; have := h.ta.tn k; have := b.comp (tl_c (n := 9))
  --> this✝² : Ts (An S4 (ten a f));  this✝¹ : Ts (ten a f);  this✝ : Ts (ten (tau a) f)
  --> this : Bd fun y => B (tl y)
  exact hi (by unfold Rs; /-> ⊢ Integrable (fun z => An S4 (ten a f) z * (ten (tau a) f z + (∑ k, ve mu (z 0 - z k.succ) - Vn (ve mu) (z 0) + B (tl z)) * ten a f z)) volume -/ intg)
lemma add1 {B E F a} (G : Gr 5 (Up (n := 10) (ve mu)) E) (b : Bd B) (bn : Bn B) (H : Gr 4 (fun X => Up (ve mu) X-B X) F) (l : F ≤ E) (h : Ts a) :
    ∃ C, ∀ t, 0 < t → t ≤ 1 → ∀ f, Sta 4 f → Q hf (fun X => Up (ve mu) X-B X-F) f f ≤ t^2 → -∫ z, Rs B a f z ≤ C*t := by
  have u : Bd fun X => Up (ve mu) X-B X-F := by bd
  have un := ((Up_b mu_pos.le).sub bn).sub (.const F)
  --> un : Bn fun x => Up (ve mu) x - B x - F
  have u' := u.comp (tl_c (n := 9))
  --> u' : Bd fun y => Up (ve mu) (tl y) - B (tl y) - F
  obtain ⟨C1,h1⟩ := Q_lo 4 u un
  --> C1 : ℝ;  h1 : ∀ (f : Cf 9 → ℝ), Sta 4 f → N1 f ≤ Q hf (fun X => Up (ve mu) X - B X - F) f f + C1
  obtain ⟨C2,c2,h2⟩ := Q_up (w := w9) u' (un.comp tl) (Fin.cases (by simp [w9]) (by simp [w9,hf]))
  --> C2 : ℝ;  c2 : C2 ≥ 0
  --> h2 : ∀ (f : Cf (9 + 1) → ℝ), Ts f → Q w9 (fun y => Up (ve mu) (tl y) - B (tl y) - F) f f ≤ C2 * N1 f
  obtain ⟨C3,c3,h3⟩ := anN S4
  --> C3 : ℝ;  c3 : C3 ≥ 0;  h3 : ∀ (A : Cf (9 + 1) → ℝ), Ts A → N1 (An S4 A) ≤ C3 * N1 A
  have c0 : 0 ≤ ∫ x, a x^2 := by positivity
  refine ⟨((∫ x, a x^2)+C2*(C3*((∫ x, a x^2)*(1+C1)+∑ k, 1/2*∫ x, D (e3 k) a x^2)))/2,fun t t0 t1 f s q => ?_⟩
  --> t : ℝ;  t0 : 0 < t;  t1 : t ≤ 1;  f : Cf 9 → ℝ;  s : Sta 4 f
  --> q : Q hf (fun X => Up (ve mu) X - B X - F) f f ≤ t ^ 2
  --> ⊢ -∫ (z : Cf 10), Rs B a f z ≤ ((∫ (x : Space), a x ^ 2) + C2 * (C3 * ((∫ (x : Space), a x ^ 2) * (1 + C1) + ∑ k, 1 / 2 * ∫ (x : Space), D (e3 k) a x ^ 2))) / 2 * t
  have A := h.tn s.t
  --> A : Ts (ten a f)
  have P := A.an S4
  --> P : Ts (An S4 (ten a f))
  have an (i j : Fin 9) (x : i ≠ j) (y : i.val < 4 ↔ j.val < 4) : Anti (ten a f) i.succ j.succ := fun z => by
    --> i j : Fin 9;  x : i ≠ j;  y : ↑i < 4 ↔ ↑j < 4;  z : Cf (9 + 1)
    --> ⊢ ten a f (sw i.succ j.succ z) = -ten a f z
    simp only [ten,sw_0,tl_sw]; rw [sw,s.p i j x y]; /-> ⊢ a (z 0) * -f (tl z) = -(a (z 0) * f (tl z)) -/ ring
  have an' : ∀ i ∈ S4, ∀ j ∈ S4, i ≠ j → Anti (ten a f) i.succ j.succ := fun i x j y z => an i j z (by simp_all only [mS4])
  have pa : Pauli 5 (An S4 (ten a f)) := by
    intro i j x y
    --> i j : Fin (9 + 1);  x : i ≠ j;  y : ↑i < 5 ↔ ↑j < 5
    --> ⊢ ∀ (x : Fin (9 + 1) → Space), An S4 (ten a f) (x ∘ ⇑(Equiv.swap i j)) = -An S4 (ten a f) x
    cases i using Fin.cases <;> cases j using Fin.cases <;> simp only [Fin.val_succ,Fin.val_zero] at y
    --> x : 0 ≠ 0;  y : True
    --> ⊢ ∀ (x : Fin (9 + 1) → Space), An S4 (ten a f) (x ∘ ⇑(Equiv.swap 0 0)) = -An S4 (ten a f) x
    · exact (x rfl).elim
    --> i✝ : Fin 9;  x : 0 ≠ i✝.succ;  y : 0 < 5 ↔ ↑i✝ + 1 < 5
    --> ⊢ ∀ (x : Fin (9 + 1) → Space), An S4 (ten a f) (x ∘ ⇑(Equiv.swap 0 i✝.succ)) = -An S4 (ten a f) x
    · exact an0 an' (mS4.2 (by omega))
    --> i✝ : Fin 9;  x : i✝.succ ≠ 0;  y : ↑i✝ + 1 < 5 ↔ 0 < 5
    --> ⊢ ∀ (x : Fin (9 + 1) → Space), An S4 (ten a f) (x ∘ ⇑(Equiv.swap i✝.succ 0)) = -An S4 (ten a f) x
    · rw [Equiv.swap_comm]; /-> ⊢ ∀ (x : Fin (9 + 1) → Space), An S4 (ten a f) (x ∘ ⇑(Equiv.swap 0 i✝.succ)) = -An S4 (ten a f) x -/ exact an0 an' (mS4.2 (by omega))
    --> i✝¹ i✝ : Fin 9;  x : i✝¹.succ ≠ i✝.succ;  y : ↑i✝¹ + 1 < 5 ↔ ↑i✝ + 1 < 5
    --> ⊢ ∀ (x : Fin (9 + 1) → Space), An S4 (ten a f) (x ∘ ⇑(Equiv.swap i✝¹.succ i✝.succ)) = -An S4 (ten a f) x
    · exact an1 (an _ _ (by simpa using x) (by omega)) (by simp only [mS4]; /-> ⊢ ↑i✝¹ < 4 ↔ ↑i✝ < 4 -/ omega)
  have v : Bd fun z : Cf 10 => Up (ve mu) z-E := by bd
  have p1 : 0 ≤ Q hf (fun z => Up (ve mu) z-E) (An S4 (ten a f)) (ten a f) := by
    have := (G.1 _ P pa).trans_eq (Q_sub v A (.sum fun _ => A.perm _) P)
    --> this : 0 ≤ Q hf (fun z => Up (ve mu) z - E) (ten a f) (An S4 (ten a f)) - Q hf (fun z => Up (ve mu) z - E) (fun z => ∑ j ∈ S4, ten a f (sw 0 j.succ z)) (An S4 (ten a f))
    unfold sw at this
    --> this : 0 ≤ … - Q hf (fun z => Up (ve mu) z - E) (fun z => ∑ j ∈ S4, ten a f (z ∘ ⇑(Equiv.swap 0 j.succ))) (An S4 (ten a f))
    rw [Q_sum v (fun _ => A.perm _) P,sum_congr rfl (g := fun _ => -1*Q hf (fun z => Up (ve mu) z-E) (An S4 (ten a f)) (ten a f)),Q_symm,sum_const,show S4.card = 4 by decide,nsmul_eq_mul] at this
    --> this : 0 ≤ Q hf (fun z => Up (ve mu) z - E) (An S4 (ten a f)) (ten a f) - ↑4 * (-1 * Q hf (fun z => Up (ve mu) z - E) (An S4 (ten a f)) (ten a f))
    · push_cast at this; /-> this : 0 ≤ Q hf (fun z => Up (ve mu) z - E) (An S4 (ten a f)) (ten a f) - 4 * (-1 * Q hf (fun z => Up (ve mu) z - E) (An S4 (ten a f)) (ten a f)) -/ linarith
    --> this : 0 ≤ … - ∑ i ∈ S4, Q hf (fun z => Up (ve mu) z - E) (fun z => ten a f (z ∘ ⇑(Equiv.swap 0 i.succ))) (An S4 (ten a f))
    --> ⊢ ∀ x ∈ S4, Q hf (fun z => Up (ve mu) z - E) (fun z => ten a f (z ∘ ⇑(Equiv.swap 0 x.succ))) (An S4 (ten a f)) = -1 * …
    intro j k
    --> j : Fin 9;  k : j ∈ S4
    --> ⊢ Q hf (fun z => Up (ve mu) z - E) (fun z => ten a f (z ∘ ⇑(Equiv.swap 0 j.succ))) (An S4 (ten a f)) = …
    rw [← Q_cm P,Q_symm,← Q_perm (Equiv.swap 0 j.succ) (by simp [Up_perm]) (P.cm _) A]; congr 1; funext z
    --> z : Cf (9 + 1)  ⊢ An S4 (ten a f) z = -1 * An S4 (ten a f) (z ∘ ⇑(Equiv.swap 0 j.succ))
    have := an0 an' k z; rw [sw] at this; /-> this : An S4 (ten a f) (z ∘ ⇑(Equiv.swap 0 j.succ)) = -An S4 (ten a f) z -/ linarith
  have p2 := anpos (Bd.c A.c) A.k an'
  --> p2 : 0 ≤ ∫ (z : Cf (9 + 1)), An S4 (ten a f) z * ten a f z
  have e : Q hf (fun z => Up (ve mu) z-E) (An S4 (ten a f)) (ten a f) = _ :=
    ((((hQ w9 u' P A).add (hRs b h s.t)).add ((hi (f := fun z => An S4 (ten a f) z*ten a f z) (by intg)).mul (F-E))).add (HI.sum univ fun k _ => (ibp (((h.d (e3 k)).tn s.t).mul P.s) (ev 0 k)).mul (1/2))).eq fun z => by
      --> z : Cf (9 + 1)
      --> ⊢ Kn hf (An S4 (ten a f)) (ten a f) z + (fun z => Up (ve mu) z - E) z * (An S4 (ten a f) z * ten a f z) = Kn w9 (An S4 (ten a f)) (ten a f) z + (Up (ve mu) (tl z) - B (tl z) - F) * (An S4 (ten a f) z * ten a f z) + Rs B a f z + (F - E) * (An S4 (ten a f) z * ten a f z) + ∑ i, 1 / 2 * D (ev 0 i) (fun x => An S4 (ten a f) x * ten (D (e3 i) a) f x) z
      simp only [Kn9,D_mul P.s ((h.d _).tn s.t).s,D0t (h.d _) s.t,D0t h s.t,Up_tl mu z,Rs,Fin.sum_univ_three]
      simp only [ten,tau,Fin.sum_univ_three]; ring
  --> e : Q hf (fun z => Up (ve mu) z - E) (An S4 (ten a f)) (ten a f) = (Q w9 (fun y => Up (ve mu) (tl y) - B (tl y) - F) (An S4 (ten a f)) (ten a f) + ∫ (z : Cf 10), Rs B a f z) + (F - E) * ∫ (x : Cf (9 + 1)), An S4 (ten a f) x * ten a f x ∂volume + ∑ i, 1 / 2 * 0
  have p3 := Qsl u' (A.sub (P.cm t))
  --> p3 : (Q w9 (fun y => Up (ve mu) (tl y) - B (tl y) - F) (fun x => ten a f x - t * An S4 (ten a f) x) fun x => ten a f x - t * An S4 (ten a f) x) = ∫ (x : Space), Q hf (fun Y => Up (ve mu) (tl (Fin.cons x Y)) - B (tl (Fin.cons x Y)) - F) (fun Y => ten a f (Fin.cons x Y) - t * An S4 (ten a f) (Fin.cons x Y)) fun Y => ten a f (Fin.cons x Y) - t * An S4 (ten a f) (Fin.cons x Y)
  simp only [tl_cons] at p3
  --> p3 : … = ∫ (x : Space), Q hf (fun Y => Up (ve mu) Y - B Y - F) … …
  replace p3 := (integral_nonneg fun x => H.1 _ ((A.sub (P.cm t)).sl x) (psl (f := fun z => ten a f z-t*An S4 (ten a f) z) (fun i j x y z => by simp only [an i j x y z,psu pa i j x y z]; ring) x)).trans_eq p3.symm
  --> p3 : 0 ≤ Q w9 (fun y => Up (ve mu) (tl y) - B (tl y) - F) (fun x => ten a f x - t * An S4 (ten a f) x) fun x => ten a f x - t * An S4 (ten a f) x
  rw [Q_quad u' A P,Qten u h s.t] at p3
  --> p3 : 0 ≤ (∫ (x : Space), a x ^ 2) * Q hf (fun X => Up (ve mu) X - B X - F) f f - 2 * t * Q w9 … (An S4 (ten a f)) (ten a f) + t ^ 2 * Q w9 (fun y => Up (ve mu) (tl y) - B (tl y) - F) (An S4 (ten a f)) (An S4 (ten a f))
  have n1 : N1 (ten a f) = (∫ x, a x^2)*N1 f+∑ k, 1/2*∫ x, D (e3 k) a x^2 := by
    have (k : Fin 3) : HI volume (fun z => ten (D (e3 k) a) f z^2) (∫ x, D (e3 k) a x^2) := by
      have w := hN ((h.d (e3 k)).tn s.t)
      --> w : HI volume (fun z => ten (D (e3 k) a) f z ^ 2) (∫ (z : Cf (9 + 1)), ten (D (e3 k) a) f z ^ 2)
      exact w.cg (fun _ => rfl) ((slice0 w).2.eq fun x => by simp [ten,mul_pow,integral_const_mul,s.o])
    unfold N1; rw [← Qten b1 h s.t]
    --> ⊢ Q hf (fun x => 1) (ten a f) (ten a f) = Q w9 (fun z => 1) (ten a f) (ten a f) + …
    exact ((hQ w9 b1 A A).add (HI.sum univ fun k _ => (this k).mul _)).eq fun z => by simp only [Kn9,D0t h s.t,sq]; /-> z : Cf (9 + 1)  ⊢ Kn w9 (ten a f) (ten a f) z + ∑ x, 1 / 2 * (ten (D (e3 x) a) f z * ten (D (e3 x) a) f z) + 1 * (ten a f z * ten a f z) = Kn w9 (ten a f) (ten a f) z + 1 * (ten a f z * ten a f z) + ∑ x, 1 / 2 * (ten (D (e3 x) a) f z * ten (D (e3 x) a) f z) -/ ring
  have n2 : N1 f ≤ 1+C1 := by nlinarith [h1 f s]
  grw [q,h2 _ P,h3 _ A,n1,n2] at p3
  --> p3 : 0 ≤ (∫ (x : Space), a x ^ 2) * t ^ 2 - … + t ^ 2 * (C2 * (C3 * ((∫ (x : Space), a x ^ 2) * (1 + C1) + ∑ k, 1 / 2 * ∫ (x : Space), D (e3 k) a x ^ 2)))
  rw [e] at p1; simp only [mul_zero,sum_const_zero] at p1
  --> p1 : 0 ≤ (Q w9 (fun y => Up (ve mu) (tl y) - B (tl y) - F) (An S4 (ten a f)) (ten a f) + ∫ (z : Cf 10), Rs B a f z) + (F - E) * ∫ (x : Cf (9 + 1)), An S4 (ten a f) x * ten a f x ∂volume + 0
  refine le_of_mul_le_mul_left ?_ t0
  --> ⊢ t * -∫ (z : Cf 10), Rs B a f z ≤ t * (… * t)
  linear_combination p3/2+t*p1+t*mul_nonneg (sub_nonneg.2 l) p2
def xf (f : Cf 9 → ℝ) (j : Fin 9) (z : Cf 10) := f (tl z)*f (tl (sw 0 j.succ z))
lemma xf_t {f} (a : Ts f) (j) : Ts (xf f j) := by
  refine ⟨(a.s.comp tl_s).mul (a.s.comp (tl_s.comp (smperm _))),cs_iff.2 ((cs_iff.1 a.k).imp fun r h z e => ?_)⟩
  --> r : ℝ;  h : ∀ (x : Cf 9), f x ≠ 0 → ‖x‖ ≤ r;  z : Cf 10;  e : xf f j z ≠ 0  ⊢ ‖z‖ ≤ r
  refine (pi_norm_le_iff_of_nonempty _).2 (Fin.cases ?_ fun i => (norm_le_pi_norm (tl z) i).trans (h _ (left_ne_zero_of_mul e)))
  --> ⊢ ‖z 0‖ ≤ r
  simpa [tl,sw] using (norm_le_pi_norm _ j).trans (h _ (right_ne_zero_of_mul e))
lemma exch {f} (a : Ts f) {j k : Fin 9} (h : k ≠ j) (F : Space → Space → Space → ℝ) (L : Space → Space → ℝ) {u v}
    (U : HI volume (fun z : Cf 10 => F (z j.succ) (z 0) (z k.succ)*xf f j z) u) (V : HI volume (fun X : Cf 9 => L (X j) (X k)*f X^2) v)
    (H : ∀ y (g : Space → ℝ), Continuous g → CS g → ∃ w, HI volume (fun p : Space × Space => F p.1 p.2 y*(g p.1*g p.2)) w ∧ 0 ≤ w+∫ x, L x y*g x^2) : 0 ≤ u+v := by
  refine ((slice j (slice0 U).1).1.add (slice j V).1).pos fun Y => ?_
  --> Y : Cf 8
  --> ⊢ 0 ≤ (∫ (x : Space) (x_1 : Space), F (Fin.cons x_1 (j.insertNth x Y) j.succ) (Fin.cons x_1 (j.insertNth x Y) 0) (Fin.cons x_1 (j.insertNth x Y) k.succ) * xf f j (Fin.cons x_1 (j.insertNth x Y))) + ∫ (x : Space), L (j.insertNth x Y j) (j.insertNth x Y k) * f (j.insertNth x Y) ^ 2
  obtain ⟨k,rfl⟩ := Fin.exists_succAbove_eq h
  --> k : Fin 8;  h : j.succAbove k ≠ j
  --> U : HI volume (fun z => F (z j.succ) (z 0) (z (j.succAbove k).succ) * xf f j z) u
  --> V : HI volume (fun X => L (X j) (X (j.succAbove k)) * f X ^ 2) v
  --> ⊢ 0 ≤ (∫ (x : Space) (x_1 : Space), F … (Fin.cons x_1 (j.insertNth x Y) 0) (Fin.cons x_1 (j.insertNth x Y) (j.succAbove k).succ) * …) + ∫ (x : Space), L (j.insertNth x Y j) (j.insertNth x Y (j.succAbove k)) * f (j.insertNth x Y) ^ 2
  obtain ⟨w,W,p⟩ := H (Y k) (fun x => f (j.insertNth x Y)) (a.c.comp (by fun_prop)) (cs_iff.2 ((cs_iff.1 a.k).imp fun r h x e => by simpa using (norm_le_pi_norm _ j).trans (h _ e)))
  --> w : ℝ;  W : HI volume (fun p => F p.1 p.2 (Y k) * (f (j.insertNth p.1 Y) * f (j.insertNth p.2 Y))) w
  --> p : 0 ≤ w + ∫ (x : Space), L x (Y k) * f (j.insertNth x Y) ^ 2
  have (x y : Space) : tl (sw 0 j.succ (Fin.cons x (j.insertNth y Y : Cf 9) : Cf 10)) = j.insertNth x Y := by
    funext i; /-> i : Fin 9  ⊢ tl (sw 0 j.succ (Fin.cons x (j.insertNth y Y))) i = j.insertNth x Y i -/ induction i using Fin.succAboveCases j <;> simp [tl,sw,Equiv.swap_apply_def]
  rw [← W.2,Measure.volume_eq_prod,integral_prod _ W.1] at p
  --> p : 0 ≤ (∫ (x : Space) (y : Space), F (x, y).1 (x, y).2 (Y k) * (f (j.insertNth (x, y).1 Y) * f (j.insertNth (x, y).2 Y))) + …
  simpa only [xf,this,tl_cons,Fin.cons_succ,Fin.cons_zero,Fin.insertNth_apply_same,Fin.insertNth_apply_succAbove] using p
def rr (p s : ℕ) (a : Space → ℝ) (x y : Space) := tau a x+(stp (bb p 0) x+8*ve mu (x-y)-Vn (ve mu) x+(8*stp (bb p s) y+lam1 p+stp (lam2 p s) y-stp (tt p s) y))*a x
def it (p s j : ℕ) := 1/(32*tt p s j)
def dr (p s : ℕ) (a : Space → ℝ) (x y : Space) := a x*(tau a x+(9*stp (bb p s) y+9*ve mu (x-y)-Vn (ve mu) x)*a x)/9+stp (it p s) y*rr p s a x y^2
def gk (p s : ℕ) (a : Space → ℝ) (x' x y : Space) := a x'*(tau a x+(stp (bb p 0) x'+8*ve mu (x-y)-Vn (ve mu) x+8*stp (bb p s) y+ve mu (x-x'))*a x)/8+stp (it p s) y*(rr p s a x' y*rr p s a x y)
structure Fam {ι : Type} (p : ℕ) (I : Finset ι) (a : ι → Space → ℝ) (c : Space → ℝ) : Prop where
  t : ∀ i, Ts (a i)
  cc : Continuous c
  c1 : ∀ x, c x^2 ≤ 1
  l1 : 0 ≤ lam1 p
  be : ∀ g : Space → ℝ, Continuous g → CS g → ∑ i ∈ I, (∫ x, a i x*g x)^2 ≤ ∫ x, c x^2*g x^2
  h : ∀ s < 2, ∀ y, 0 < stp (tt p s) y ∧ 0 ≤ stp (lam2 p s) y ∧ (∫ x, ∑ i ∈ I, dr p s (a i) x y)+(1-s)*lam1 p*c y^2+(3+s)/8*stp (lam2 p s) y ≤ -eps
def Bp (p : ℕ) (X : Cf 9) := ∑ k, stp (bb p (sp k)) (X k)
lemma Bp_b (p) : Bd (Bp p) := by unfold Bp; /-> ⊢ Bd fun X => ∑ k, stp (bb p (sp k)) (X k) -/ bd
lemma sp_lt (k) : sp k < 2 := by unfold sp; /-> ⊢ (if ↑k < 4 then 0 else 1) < 2 -/ split <;> omega
lemma HI.pr {f g : Space → ℝ} {a b} (h : HI volume f a) (k : HI volume g b) : HI volume (fun p : Space × Space => f p.1*g p.2) (a*b) := ⟨h.1.mul_prod k.1,by rw [← h.2,← k.2]; exact integral_prod_mul _ _⟩
lemma gk1 {p s a y} {g : Space → ℝ} (h : Ts a) (c : Continuous g) (k : CS g) (t : 0 < stp (tt p s) y) : ∃ w, HI volume (fun q : Space × Space => gk p s a q.1 q.2 y*(g q.1*g q.2)) w ∧ 0 ≤ w+(lam1 p+stp (lam2 p s) y)/8*(∫ x, a x*g x)^2 := by
  have := h.c; have := h.ta.c
  --> this✝ : Continuous a;  this : Continuous (tau a)
  have X := hi (μ := volume) (f := fun x => a x*g x) (by intg)
  --> X : HI volume (fun x => a x * g x) (∫ (x : Space), a x * g x)
  have Y := hi (μ := volume) (f := fun x => rr p s a x y*g x) (by unfold rr; /-> ⊢ Integrable (fun x => (tau a x + (stp (bb p 0) x + 8 * ve mu (x - y) - Vn (ve mu) x + (8 * stp (bb p s) y + lam1 p + stp (lam2 p s) y - stp (tt p s) y)) * a x) * g x) volume -/ intg)
  --> Y : HI volume (fun x => rr p s a x y * g x) (∫ (x : Space), rr p s a x y * g x)
  have B := hi (μ := volume) (f := fun x => stp (bb p 0) x*a x*g x) (by intg)
  --> B : HI volume (fun x => stp (bb p 0) x * a x * g x) (∫ (x : Space), stp (bb p 0) x * a x * g x)
  have K := hi (μ := volume) (f := fun q : Space × Space => ve mu (q.1-q.2)*(a q.1*g q.1*(a q.2*g q.2))) (Bd.int (.c (by fun_prop)) (cs_r (cs_pr (cs_r k) (cs_r k))))
  --> K : HI volume (fun q => ve mu (q.1 - q.2) * (a q.1 * g q.1 * (a q.2 * g q.2))) (∫ (x : Space × Space), ve mu (x.1 - x.2) * (a x.1 * g x.1 * (a x.2 * g x.2)))
  refine ⟨_,(((((((X.pr Y).add K).add (B.pr X)).sub (X.pr B)).sub ((X.pr X).mul (lam1 p+stp (lam2 p s) y-stp (tt p s) y))).mul (1/8)).add ((Y.pr Y).mul (stp (it p s) y))).cg (fun q => by simp only [gk,rr,ve_sym mu q.1 q.2]; ring) rfl,?_⟩
  have P := pdv (fun x => a x*g x) (by fun_prop) (cs_r k)
  --> P : 0 ≤ ∫ (p : Space × Space), (fun x y => ve mu (x - y)) p.1 p.2 * (a p.1 * g p.1 * (a p.2 * g p.2))
  --> ⊢ (long)
  have (x y t : ℝ) (h : 0 < t) : 0 ≤ x*y/8+t*x^2/8+1/(32*t)*y^2 := by field_simp; /-> ⊢ 0 * 8 * t * 32 ≤ x * t * (y + x * t) * 32 + y ^ 2 * 8 -/ nlinarith [sq_nonneg (2*t*x+y)]
  have := this (∫ x, a x*g x) (∫ x, rr p s a x y*g x) _ t
  --> this : 0 ≤ ((∫ (x : Space), a x * g x) * ∫ (x : Space), rr p s a x y * g x) / 8 + stp (tt p s) y * (∫ (x : Space), a x * g x) ^ 2 / 8 + 1 / (32 * stp (tt p s) y) * (∫ (x : Space), rr p s a x y * g x) ^ 2
  --> ⊢ (long)
  rw [show stp (it p s) y = 1/(32*stp (tt p s) y) from rfl]; linarith
lemma add2 {ι p} {I : Finset ι} {a c f} (F : Fam p I a c) (s : Sta 4 f) : ∑ i ∈ I, ∫ z, Rs (Bp p) (a i) f z ≤ -9*eps := by
  have ac (i) := (F.t i).c; have tc (i) := (F.t i).ta.c; have cc := F.cc; have ft := s.t; have fc := ft.c
  --> ac : ∀ (i : ι), Continuous (a i);  tc : ∀ (i : ι), Continuous (tau (a i));  cc : Continuous c
  --> ft : Ts f;  fc : Continuous f
  have X (k j : Fin 9) := hi (μ := volume) (f := fun z : Cf 10 => (∑ i ∈ I, gk p (sp k) (a i) (z j.succ) (z 0) (z k.succ))*xf f j z) (by have := xf_t ft j; unfold gk rr; /-> k j : Fin 9;  this : Ts (xf f j)  ⊢ (long) -/ intg)
  --> X : ∀ (k j : Fin 9), HI volume (fun z => (∑ i ∈ I, gk p (sp k) (a i) (z j.succ) (z 0) (z k.succ)) * xf f j z) (∫ (x : Cf 10), (∑ i ∈ I, gk p (sp k) (a i) (x j.succ) (x 0) (x k.succ)) * xf f j x)
  have L (k j : Fin 9) := hU (U := fun X : Cf 9 => (lam1 p*c (X j)^2+stp (lam2 p (sp k)) (X k))/8) (by bd) ft
  --> L : ∀ (k j : Fin 9), HI volume (fun z => (lam1 p * c (z j) ^ 2 + stp (lam2 p (sp k)) (z k)) / 8 * f z ^ 2) (∫ (z : Cf 9), (lam1 p * c (z j) ^ 2 + stp (lam2 p (sp k)) (z k)) / 8 * f z ^ 2)
  have h1 := sum_nonneg (s := univ) fun k _ => sum_nonneg (s := S4.erase k) fun j h => exch ft (mem_erase.1 h).1.symm (fun x' x y => ∑ i ∈ I, gk p (sp k) (a i) x' x y) (fun x y => (lam1 p*c x^2+stp (lam2 p (sp k)) y)/8) (X k j) (L k j) fun y g gc gs => by
    --> k : Fin 9;  x✝ : k ∈ univ;  j : Fin 9;  h : j ∈ S4.erase k;  y : Space;  g : Space → ℝ
    --> gc : Continuous g;  gs : CS g
    --> ⊢ ∃ w, HI volume (fun p_1 => (∑ i ∈ I, gk p (sp k) (a i) p_1.1 p_1.2 y) * (g p_1.1 * g p_1.2)) w ∧ 0 ≤ w + ∫ (x : Space), (lam1 p * c x ^ 2 + stp (lam2 p (sp k)) y) / 8 * g x ^ 2
    obtain ⟨t,l,_⟩ := F.h _ (sp_lt k) y
    --> t : 0 < stp (tt p (sp k)) y;  l : 0 ≤ stp (lam2 p (sp k)) y
    --> right✝ : (∫ (x : Space), ∑ i ∈ I, dr p (sp k) (a i) x y) + (1 - ↑(sp k)) * lam1 p * c y ^ 2 + (3 + ↑(sp k)) / 8 * stp (lam2 p (sp k)) y ≤ -eps
    choose w W H using fun i => gk1 (F.t i) gc gs t
    --> w : ι → ℝ;  W : ∀ (i : ι), HI volume (fun q => gk p (sp k) (a i) q.1 q.2 y * (g q.1 * g q.2)) (w i)
    --> H : ∀ (i : ι), 0 ≤ w i + (lam1 p + stp (lam2 p (sp k)) y) / 8 * (∫ (x : Space), a i x * g x) ^ 2
    refine ⟨_,(HI.sum I fun i _ => W i).cg (fun _ => sum_mul _ _ _) rfl,(sum_nonneg (s := I) fun i _ => H i).trans ?_⟩
    --> ⊢ ∑ i ∈ I, (w i + (lam1 p + stp (lam2 p (sp k)) y) / 8 * (∫ (x : Space), a i x * g x) ^ 2) ≤ ∑ i ∈ I, w i + …
    have := F.l1
    --> this : 0 ≤ lam1 p
    rw [sum_add_distrib,← mul_sum]; grw [F.be g gc gs]; rw [add_le_add_iff_left,← integral_const_mul]
    --> ⊢ ∫ (a : Space), … * (c a ^ 2 * g a ^ 2) ≤ …
    exact integral_mono (by intg) (by intg) fun x => by linear_combination stp (lam2 p (sp k)) y*g x^2/8*F.c1 x
  --> h1 : 0 ≤ ∑ i, ∑ i_1 ∈ S4.erase i, ((∫ (x : Cf 10), (∑ i_2 ∈ I, gk p (sp i) (a i_2) (x i_1.succ) (x 0) (x i.succ)) * xf f i_1 x) + ∫ (z : Cf 9), (lam1 p * c (z i_1) ^ 2 + stp (lam2 p (sp i)) (z i)) / 8 * f z ^ 2)
  have cr (i) (k : Fin 9) : CS fun z : Cf 10 => rr p (sp k) (a i) (z 0) (z k.succ)*f (tl z) := by
    simp only [rr,add_mul (tau _ _),mul_assoc]; /-> ⊢ CS fun z => tau (a i) (z 0) * f (tl z) + (stp (bb p 0) (z 0) + 8 * ve mu (z 0 - z k.succ) - Vn (ve mu) (z 0) + (8 * stp (bb p (sp k)) (z k.succ) + lam1 p + stp (lam2 p (sp k)) (z k.succ) - stp (tt p (sp k)) (z k.succ))) * (a i (z 0) * f (tl z)) -/ exact cs_add ((F.t i).ta.tn ft).k (cs_r ((F.t i).tn ft).k)
  have cq (i) (k : Fin 9) : CS fun z : Cf 10 => dr p (sp k) (a i) (z 0) (z k.succ)*f (tl z)^2 := by
    have c1 := (F.t i).k; have c2 := (F.t i).ta.k
    --> c1 : CS (a i);  c2 : CS (tau (a i))
    refine cs_t (a := fun x => a i x^2+tau (a i) x^2) (by cs) ft.k fun z h => ⟨fun e => h ?_,fun e => h (by simp [e])⟩
    --> z : Cf (9 + 1);  h : dr p (sp k) (a i) (z 0) (z k.succ) * f (tl z) ^ 2 ≠ 0
    --> e : a i (z 0) ^ 2 + tau (a i) (z 0) ^ 2 = 0  ⊢ dr p (sp k) (a i) (z 0) (z k.succ) * f (tl z) ^ 2 = 0
    obtain ⟨u,v⟩ := (add_eq_zero_iff_of_nonneg (sq_nonneg _) (sq_nonneg _)).1 e
    --> u : a i (z 0) ^ 2 = 0;  v : tau (a i) (z 0) ^ 2 = 0
    rw [sq_eq_zero_iff] at u v; /-> u : a i (z 0) = 0;  v : tau (a i) (z 0) = 0 -/ simp [dr,rr,u,v]
  have Y (k : Fin 9) := hi (μ := volume) (f := fun z : Cf 10 => (∑ i ∈ I, dr p (sp k) (a i) (z 0) (z k.succ))*f (tl z)^2) (Bd.int (by unfold dr rr; bd) (by simp only [sum_mul]; /-> k : Fin 9  ⊢ CS fun z => ∑ i ∈ I, dr p (sp k) (a i) (z 0) (z k.succ) * f (tl z) ^ 2 -/ exact cs_sum fun i => cq i k))
  --> Y : ∀ (k : Fin 9), HI volume (fun z => (∑ i ∈ I, dr p (sp k) (a i) (z 0) (z k.succ)) * f (tl z) ^ 2) (∫ (x : Cf 10), (∑ i ∈ I, dr p (sp k) (a i) (x 0) (x k.succ)) * f (tl x) ^ 2)
  have P (i) (k : Fin 9) : ∃ w ≥ 0, HI volume (fun z : Cf 10 => stp (it p (sp k)) (z k.succ)*((rr p (sp k) (a i) (z 0) (z k.succ)*f (tl z))*(rr p (sp k) (a i) (z 0) (z k.succ)*f (tl z)-∑ j ∈ S4.erase k, rr p (sp k) (a i) (z j.succ) (z k.succ)*f (tl (sw 0 j.succ z))))) w := by
    refine ⟨_,(anpos (S := S4.erase k) (A := fun z => stp (fun j => √(it p (sp k) j)) (z k.succ)*(rr p (sp k) (a i) (z 0) (z k.succ)*f (tl z))) (by unfold rr; bd) (cs_r (cr i k)) fun j x l y e z => ?_).trans_eq (icg fun z => ?_),hi (Bd.int (by unfold rr; bd) (cs_r (cs_l (cr i k))))⟩
    --> j : Fin 9;  x : j ∈ S4.erase k;  l : Fin 9;  y : l ∈ S4.erase k;  e : j ≠ l;  z : Cf (9 + 1)
    --> ⊢ (fun z => stp (fun j => √(it p (sp k) j)) (z k.succ) * (rr p (sp k) (a i) (z 0) (z k.succ) * f (tl z))) (sw j.succ l.succ z) = -(fun z => stp (fun j => √(it p (sp k) j)) (z k.succ) * (rr p (sp k) (a i) (z 0) (z k.succ) * f (tl z))) z
    · simp only [mem_erase,mS4] at x y
      --> x : j ≠ k ∧ ↑j < 4;  y : l ≠ k ∧ ↑l < 4
      simp only [sw_0,tl_sw]; rw [sw_o _ (by simpa using x.1.symm) (by simpa using y.1.symm),sw,s.p j l e (by omega)]; /-> ⊢ … * (rr p (sp k) (a i) (z 0) (z k.succ) * -f (tl z)) = -(… * …) -/ ring
    --> z : Cf (9 + 1)
    --> ⊢ An (S4.erase k) (fun z => stp (fun j => √(it p (sp k) j)) (z k.succ) * (rr p (sp k) (a i) (z 0) (z k.succ) * f (tl z))) z * (stp (fun j => √(it p (sp k) j)) (z k.succ) * (rr p (sp k) (a i) (z 0) (z k.succ) * f (tl z))) = …
    · have t : 0 < tt _ _ _ := (F.h _ (sp_lt k) (z k.succ)).1
      --> t : 0 < tt p (sp k) (idx (z k.succ))
      have : stp (fun j => √(it p (sp k) j)) (z k.succ)^2 = stp (it p (sp k)) (z k.succ) := Real.sq_sqrt (by unfold it; /-> ⊢ 0 ≤ 1 / (32 * tt p (sp k) (idx (z k.succ))) -/ positivity)
      unfold An
      --> ⊢ (… z - ∑ j ∈ S4.erase k, (fun z => … * …) (sw 0 j.succ z)) * (stp (fun j => √(it p (sp k) j)) (z k.succ) * (rr p (sp k) (a i) (z 0) (z k.succ) * f (tl z))) = …
      beta_reduce
      --> ⊢ (… - ∑ j ∈ S4.erase k, stp (fun j => √(it p (sp k) j)) (sw 0 j.succ z k.succ) * (rr p (sp k) (a i) (sw 0 j.succ z 0) (sw 0 j.succ z k.succ) * f (tl (sw 0 j.succ z)))) * … = …
      rw [sum_congr rfl (g := fun j : Fin 9 => stp (fun j => √(it p (sp k) j)) (z k.succ)*(rr p (sp k) (a i) (z j.succ) (z k.succ)*f (tl (sw 0 j.succ z)))) fun j h => by rw [sw_l,sw_o _ (Fin.succ_ne_zero k) (by simpa using (mem_erase.1 h).1.symm)],← mul_sum,← this]; /-> ⊢ (… - … * ∑ i_1 ∈ S4.erase k, rr p (sp k) (a i) (z i_1.succ) (z k.succ) * f (tl (sw 0 i_1.succ z))) * (stp (fun j => √(it p (sp k) j)) (z k.succ) * …) = stp (fun j => √(it p (sp k) j)) (z k.succ) ^ 2 * … -/ ring
  choose w w0 W using P
  --> w : ι → Fin 9 → ℝ;  w0 : ∀ (i : ι) (k : Fin 9), w i k ≥ 0
  --> W : ∀ (i : ι) (k : Fin 9), HI volume (fun z => stp (it p (sp k)) (z k.succ) * (rr p (sp k) (a i) (z 0) (z k.succ) * f (tl z) * (rr p (sp k) (a i) (z 0) (z k.succ) * f (tl z) - ∑ j ∈ S4.erase k, rr p (sp k) (a i) (z j.succ) (z k.succ) * f (tl (sw 0 j.succ z))))) (w i k)
  have h2 := sum_nonneg (s := I) fun i _ => sum_nonneg (s := univ) fun k _ => w0 i k
  --> h2 : 0 ≤ ∑ i ∈ I, ∑ i_1, w i i_1
  have se (k) (g : Fin 9 → ℝ) : ∑ j ∈ S4.erase k, g j = g 0+g 1+g 2+g 3-if k.val < 4 then g k else 0 := by
    have : ∑ j ∈ S4, g j = g 0+g 1+g 2+g 3 := by rw [show S4 = {0,1,2,3} by decide]; /-> ⊢ ∑ j ∈ {0, 1, 2, 3}, g j = g 0 + g 1 + g 2 + g 3 -/ simp [add_assoc]
    split <;> rename_i h <;> simp [h,this]
  have s9 (g : Fin 9 → ℝ) : ∑ k, g k = g 0+g 1+g 2+g 3+g 4+g 5+g 6+g 7+g 8 := by rw [Fin.sum_univ_castSucc,Fin.sum_univ_eight]; /-> ⊢ g (Fin.castSucc 0) + g (Fin.castSucc 1) + g (Fin.castSucc 2) + g (Fin.castSucc 3) + g (Fin.castSucc 4) + g (Fin.castSucc 5) + g (Fin.castSucc 6) + g (Fin.castSucc 7) + g (Fin.last 8) = … -/ rfl
  have s4 (g : Fin 9 → ℝ) := se 8 g
  --> s4 : ∀ (g : Fin 9 → ℝ), ∑ j ∈ S4.erase 8, g j = g 0 + g 1 + g 2 + g 3 - if ↑8 < 4 then g 8 else 0
  rw [show S4.erase 8 = S4 by decide] at s4
  --> s4 : ∀ (g : Fin 9 → ℝ), ∑ j ∈ S4, g j = g 0 + g 1 + g 2 + g 3 - if ↑8 < 4 then g 8 else 0
  have h3 := (((HI.sum I fun i _ => hRs (Bp_b p) (F.t i) ft).add (HI.sum I fun i _ => HI.sum univ fun k _ => W i k)).add (HI.sum univ fun k _ => HI.sum (S4.erase k) fun j _ => X k j)).le (HI.sum univ fun k _ => Y k) fun z => by
    --> z : Cf 10  ⊢ (long)
    simp only [sum_mul,sum_comm (t := I),← sum_add_distrib]; refine sum_le_sum fun i _ => le_of_eq ?_
    --> i : ι;  x✝ : i ∈ I
    --> ⊢ Rs (Bp p) (a i) f z + ∑ i_1, stp (it p (sp i_1)) (z i_1.succ) * (rr p (sp i_1) (a i) (z 0) (z i_1.succ) * f (tl z) * (rr p (sp i_1) (a i) (z 0) (z i_1.succ) * f (tl z) - ∑ j ∈ S4.erase i_1, rr p (sp i_1) (a i) (z j.succ) (z i_1.succ) * f (tl (sw 0 j.succ z)))) + ∑ x, ∑ x_1 ∈ S4.erase x, gk p (sp x) (a i) (z x_1.succ) (z 0) (z x.succ) * xf f x_1 z = ∑ x, dr p (sp x) (a i) (z 0) (z x.succ) * f (tl z) ^ 2
    simp only [Rs,An,ten,sw_l,xf,gk,dr,Bp,se,s4,s9,tl]
    simp [sp]; ring
  --> h3 : (∑ i ∈ I, ∫ (z : Cf 10), Rs (Bp p) (a i) f z) + ∑ i ∈ I, ∑ i_1, w i i_1 + ∑ i, ∑ i_1 ∈ S4.erase i, ∫ (x : Cf 10), (∑ i_2 ∈ I, gk p (sp i) (a i_2) (x i_1.succ) (x 0) (x i.succ)) * xf f i_1 x ≤ ∑ i, ∫ (x : Cf 10), (∑ i_1 ∈ I, dr p (sp i) (a i_1) (x 0) (x i.succ)) * f (tl x) ^ 2
  have h4 := ((HI.sum univ fun k _ => (slice0 (Y k)).1).add (HI.sum univ fun k _ => HI.sum (S4.erase k) fun j _ => L k j)).le ((hN ft).mul (-9*eps)) fun X => by
    --> X : Cf 9
    --> ⊢ (∑ i, ∫ (x : Space), (∑ i_1 ∈ I, dr p (sp i) (a i_1) (Fin.cons x X 0) (Fin.cons x X i.succ)) * f (tl (Fin.cons x X)) ^ 2) + ∑ i, ∑ i_1 ∈ S4.erase i, (lam1 p * c (X i_1) ^ 2 + stp (lam2 p (sp i)) (X i)) / 8 * f X ^ 2 ≤ -9 * eps * f X ^ 2
    have := sum_le_sum (s := univ) fun k _ => (F.h _ (sp_lt k) (X k)).2.2
    --> this : ∑ i, ((∫ (x : Space), ∑ i_1 ∈ I, dr p (sp i) (a i_1) x (X i)) + (1 - ↑(sp i)) * lam1 p * c (X i) ^ 2 + (3 + ↑(sp i)) / 8 * stp (lam2 p (sp i)) (X i)) ≤ ∑ i, -eps
    simp only [tl_cons,Fin.cons_zero,Fin.cons_succ,integral_mul_const,se]
    simp only [s9] at this ⊢
    simp [sp] at this ⊢; linear_combination f X^2*this
  --> h4 : (∑ i, ∫ (x : Cf 10), (∑ i_1 ∈ I, dr p (sp i) (a i_1) (x 0) (x i.succ)) * f (tl x) ^ 2) + ∑ i, ∑ i_1 ∈ S4.erase i, ∫ (z : Cf 9), (lam1 p * c (z i_1) ^ 2 + stp (lam2 p (sp i)) (z i)) / 8 * f z ^ 2 ≤ -9 * eps * ∫ (z : Cf 9), f z ^ 2
  simp only [sum_add_distrib] at h1
  --> h1 : 0 ≤ (∑ x, ∑ x_1 ∈ S4.erase x, ∫ (x_2 : Cf 10), (∑ i ∈ I, gk p (sp x) (a i) (x_2 x_1.succ) (x_2 0) (x_2 x.succ)) * xf f x_1 x_2) + ∑ x, ∑ x_1 ∈ S4.erase x, ∫ (z : Cf 9), (lam1 p * c (z x_1) ^ 2 + stp (lam2 p (sp x)) (z x)) / 8 * f z ^ 2
  rw [s.o] at h4; /-> h4 : … ≤ -9 * eps * 1 -/ linarith
def Ad (p : ℕ) (E : ℝ) := ∀ f : Cf 9 → ℝ, Ts f → Pauli 4 f → ∫ X, Bp p X*f X^2 ≤ Q hf (fun X => Up (ve mu) X-E) f f
lemma add3 {ι p} {I : Finset ι} {a c E} (F : Fam p I a c) (G : Gr 5 (Up (n := 10) (ve mu)) E) : Ad p E := by
  have b := Bp_b p
  --> b : Bd (Bp p)
  have bn : Bn (Bp p) := .sum fun _ => .step _ _
  obtain ⟨e,H⟩ := exGr 4 (by bd) ((Up_b mu_pos.le).sub bn)
  --> e : ℝ;  H : Gr 4 (fun x => Up (ve mu) x - Bp p x) e
  rcases le_total e E with l|l
  --> l : e ≤ E
  · choose C h using fun i => add1 G b bn H l (F.t i)
    --> C : ι → ℝ
    --> h : ∀ (i : ι) (t : ℝ), 0 < t → t ≤ 1 → ∀ (f : Cf 9 → ℝ), Sta 4 f → Q hf (fun X => Up (ve mu) X - Bp p X - e) f f ≤ t ^ 2 → -∫ (z : Cf 10), Rs (Bp p) (a i) f z ≤ C i * t
    have : 9*eps ≤ 0 := small (C := ∑ i ∈ I, C i) fun t t0 t1 => by
      --> t : ℝ;  t0 : 0 < t;  t1 : t ≤ 1  ⊢ 9 * eps ≤ (∑ i ∈ I, C i) * t
      obtain ⟨f,s,q⟩ := H.2 (t^2) (by positivity)
      --> f : Cf 9 → ℝ;  s : Sta 4 f;  q : Q hf (fun z => (fun x => Up (ve mu) x - Bp p x) z - e) f f ≤ t ^ 2
      have := sum_le_sum (s := I) fun i _ => h i t t0 t1 f s q
      --> this : ∑ i ∈ I, -∫ (z : Cf 10), Rs (Bp p) (a i) f z ≤ ∑ i ∈ I, C i * t
      rw [sum_neg_distrib,← sum_mul] at this; /-> this : -∑ x ∈ I, ∫ (z : Cf 10), Rs (Bp p) (a x) f z ≤ (∑ i ∈ I, C i) * t -/ linarith [add2 F s]
    linarith [eps_pos]
  --> l : E ≤ e
  · intro f t q
    --> f : Cf 9 → ℝ;  t : Ts f;  q : Pauli 4 f
    --> ⊢ ∫ (X : Cf 9), Bp p X * f X ^ 2 ≤ Q hf (fun X => Up (ve mu) X - E) f f
    have := H.1 f t q
    --> this : 0 ≤ Q hf (fun z => (fun x => Up (ve mu) x - Bp p x) z - e) f f
    rw [Q_sh (by bd) _ t] at this ⊢
    --> this : 0 ≤ Q hf (fun x => Up (ve mu) x - Bp p x) f f - e * ∫ (z : Cf 9), f z ^ 2
    --> ⊢ ∫ (X : Cf 9), Bp p X * f X ^ 2 ≤ Q hf (Up (ve mu)) f f - E * ∫ (z : Cf 9), f z ^ 2
    rw [Q_pot (by bd) b t] at this
    --> this : 0 ≤ (Q hf (Up (ve mu)) f f - ∫ (z : Cf 9), Bp p z * f z ^ 2) - e * ∫ (z : Cf 9), f z ^ 2
    nlinarith [(by positivity : 0 ≤ ∫ z, f z^2)]
def Bx (x : Space) (X : Cf 9) := ∑ p ∈ range NP, stp (fun i => theta i p/ths i) x*Bp p X
def gsq (g : Space → ℝ) (x) := ∑ k, D (e3 k) g x^2
def Lm (g : Space → ℝ) (z : Cf 10) := g (z 0)^2*(Bx (z 0) (tl z)+(∑ k : Fin 9, ve mu (z 0-z k.succ))-Vn (ve mu) (z 0))-gsq g (z 0)/2
lemma Lm_b {g} (h : Sm g) : Bd (Lm g) := by
  have := h.continuous; have (v : Space) := (smD h v).continuous
  --> this✝ : Continuous g;  this : ∀ (v : Space), Continuous (D v g)
  unfold Lm Bx Bp gsq tl; /-> ⊢ Bd fun z => g (z 0) ^ 2 * (∑ p ∈ range NP, stp (fun i => theta i p / ths i) (z 0) * ∑ k, stp (bb p (sp k)) (z k.succ) + ∑ k, ve mu (z 0 - z k.succ) - Vn (ve mu) (z 0)) - (∑ k, D (e3 k) g (z 0) ^ 2) / 2 -/ bd
def Ax (E : ℝ) := ∀ x, ∀ f : Cf 9 → ℝ, Ts f → Pauli 4 f → 0 ≤ Q hf (fun X => Up (ve mu) X-E-Bx x X) f f
lemma mkAx {E} (h : ∀ p < NP, Ad p E) (t : ∀ x, 0 < ths (idx x) ∧ ∀ p < NP, 0 ≤ theta (idx x) p) : Ax E := by
  intro x f a q
  --> x : Space;  f : Cf 9 → ℝ;  a : Ts f;  q : Pauli 4 f
  --> ⊢ 0 ≤ Q hf (fun X => Up (ve mu) X - E - Bx x X) f f
  rw [Q_pot (by bd) (by unfold Bx Bp; bd) a,sub_nonneg,(HI.sum (range NP) fun p _ => (hU (Bp_b p) a).mul (theta (idx x) p/ths (idx x))).eq fun X => by simp only [Bx,stp,sum_mul,mul_assoc]]
  --> ⊢ ∑ i ∈ range NP, theta (idx x) i / ths (idx x) * ∫ (z : Cf 9), Bp i z * f z ^ 2 ≤ Q hf (fun X => Up (ve mu) X - E) f f
  refine (sum_le_sum fun p k => mul_le_mul_of_nonneg_left (h p (mem_range.1 k) f a q) (div_nonneg ((t x).2 p (mem_range.1 k)) (t x).1.le)).trans ?_
  --> ⊢ ∑ i ∈ range NP, theta (idx x) i / ths (idx x) * … ≤ Q hf (fun X => Up (ve mu) X - E) f f
  rw [← sum_mul,← sum_div,← ths,div_self (t x).1.ne',one_mul]
lemma lieb0 {E g f} (A : Ax E) (h : Sm g) (a : Ts f) (p : Pauli 5 f) : ∫ z, Lm g z*f z^2 ≤ Q hf (fun z => Up (ve mu) z-E) (fun z => g (z 0)*(g (z 0)*f z)) f := by
  have s := sm_i (n := 10) h 0
  --> s : Sm fun z => g (z 0)
  have b := a.mul s
  --> b : Ts fun x => g (x 0) * f x
  have u : Bd fun z : Cf 10 => Up (ve mu) (tl z)-E-Bx (z 0) (tl z) := by unfold Bx Bp; /-> ⊢ Bd fun z => Up (ve mu) (tl z) - E - ∑ p ∈ range NP, stp (fun i => theta i p / ths i) (z 0) * ∑ k, stp (bb p (sp k)) (tl z k) -/ bd
  have q := Qsl u b
  --> q : (Q w9 (fun z => Up (ve mu) (tl z) - E - Bx (z 0) (tl z)) (fun x => g (x 0) * f x) fun x => g (x 0) * f x) = ∫ (x : Space), Q hf (fun Y => Up (ve mu) (tl (Fin.cons x Y)) - E - Bx (Fin.cons x Y 0) (tl (Fin.cons x Y))) (fun Y => g (Fin.cons x Y 0) * f (Fin.cons x Y)) fun Y => g (Fin.cons x Y 0) * f (Fin.cons x Y)
  simp only [tl_cons,Fin.cons_zero] at q
  --> q : … = ∫ (x : Space), Q hf (fun Y => Up (ve mu) Y - E - Bx x Y) (fun Y => g x * f (Fin.cons x Y)) fun Y => g x * f (Fin.cons x Y)
  replace q := (integral_nonneg fun x => A x _ ((a.sl x).cm (g x)) fun i j k l X => by have := psl (psu p) x i j k l X; dsimp only at *; rw [this]; ring).trans_eq q.symm
  --> q : 0 ≤ Q w9 (fun z => Up (ve mu) (tl z) - E - Bx (z 0) (tl z)) (fun x => g (x 0) * f x) fun x => g (x 0) * f x
  refine le_trans (le_add_of_nonneg_right q) (((hU (Lm_b h) a).add (hQ w9 u b b)).le (hQ hf (by bd) (b.mul s) a) fun z => ?_)
  --> z : Cf 10
  --> ⊢ Lm g z * f z ^ 2 + (Kn w9 (fun x => g (x 0) * f x) (fun x => g (x 0) * f x) z + (Up (ve mu) (tl z) - E - Bx (z 0) (tl z)) * (g (z 0) * f z * (g (z 0) * f z))) ≤ Kn hf … f z + (Up (ve mu) z - E) * (g (z 0) * (g (z 0) * f z) * f z)
  have : Kn w9 (fun z => g (z 0)*(g (z 0)*f z)) f z = Kn w9 (fun z => g (z 0)*f z) (fun z => g (z 0)*f z) z := by
    refine sum_congr rfl fun i _ => sum_congr rfl fun k _ => ?_
    --> i : Fin (9 + 1);  x✝¹ : i ∈ univ;  k : Fin 3;  x✝ : k ∈ univ
    --> ⊢ w9 i * (D (ev i k) … z * D (ev i k) f z) = w9 i * (D (ev i k) (fun z => g (z 0) * f z) z * D (ev i k) (fun z => g (z 0) * f z) z)
    by_cases e : i = 0
    --> e : i = 0
    · simp [e,w9]
    --> e : ¬i = 0
    · simp only [D_mul s b.s,D_mul s a.s,D0a h,show ev i k 0 = 0 by simp [ev,e],D_zero]; /-> ⊢ w9 i * ((0 * (g (z 0) * f z) + g (z 0) * (0 * f z + g (z 0) * D (ev i k) f z)) * D (ev i k) f z) = w9 i * ((0 * f z + g (z 0) * D (ev i k) f z) * (0 * f z + g (z 0) * D (ev i k) f z)) -/ ring
  simp only [Kn9,this,D_mul s b.s,D_mul s a.s,D0a h,show ∀ k, ev (0:Fin 10) k 0 = e3 k by simp [ev],Up_tl mu z,Lm,gsq,Fin.sum_univ_three]
  have w (k) := sq_nonneg (D (e3 k) g (z 0)*f z+g (z 0)*D (ev 0 k) f z)
  --> w : ∀ (k : Fin 3), 0 ≤ (D (e3 k) g (z 0) * f z + g (z 0) * D (ev 0 k) f z) ^ 2  ⊢ (long)
  linarith [w 0,w 1,w 2]
def pm (i : Fin 10) : Equiv.Perm (Fin 10) := if i.val < 5 then Equiv.swap 0 i else Fin.revPerm.trans (Equiv.swap 9 i)
lemma pm0 : ∀ i, pm i 0 = i := by decide
lemma pms : ∀ i a b, ((pm i a).val < 5 ↔ (pm i b).val < 5) ↔ (a.val < 5 ↔ b.val < 5) := by decide +kernel
lemma lieb1 {E g f} (A : Ax E) (h : Sm g) (a : Ts f) (p : Pauli 5 f) (i) : ∫ z : Cf 10, Lm g (z ∘ pm i)*f z^2 ≤ Q hf (fun z => Up (ve mu) z-E) (fun z => g (z i)*(g (z i)*f z)) f := by
  have := lieb0 A h (a.perm (pm i).symm) fun j k x y z => by
    --> j k : Fin 10;  x : j ≠ k;  y : ↑j < 5 ↔ ↑k < 5;  z : Fin 10 → Space
    --> ⊢ f ((z ∘ ⇑(Equiv.swap j k)) ∘ ⇑(Equiv.symm (pm i))) = -f (z ∘ ⇑(Equiv.symm (pm i)))
    rw [← p (pm i j) (pm i k) (by simpa) ((pms i j k).2 y)]; congr 1; funext l
    --> l : Fin 10  ⊢ … l = ((z ∘ ⇑(Equiv.symm (pm i))) ∘ ⇑(Equiv.swap ((pm i) j) ((pm i) k))) l
    simp [Equiv.swap_apply_apply]
  --> this : ∫ (z : Cf 10), Lm g z * f (z ∘ ⇑(Equiv.symm (pm i))) ^ 2 ≤ Q hf (fun z => Up (ve mu) z - E) (fun z => g (z 0) * (g (z 0) * f (z ∘ ⇑(Equiv.symm (pm i))))) fun z => f (z ∘ ⇑(Equiv.symm (pm i)))
  rw [← Q_perm (pm i).symm (by simp [Up_perm]) ((a.mul (sm_i h i)).mul (sm_i h i)) a,← iperm (pm i).symm]
  --> ⊢ ∫ (z : Cf 10), Lm g ((z ∘ ⇑(Equiv.symm (pm i))) ∘ ⇑(pm i)) * f (z ∘ ⇑(Equiv.symm (pm i))) ^ 2 ≤ Q hf (fun z => Up (ve mu) z - E) (fun z => g ((z ∘ ⇑(Equiv.symm (pm i))) i) * (g ((z ∘ ⇑(Equiv.symm (pm i))) i) * f (z ∘ ⇑(Equiv.symm (pm i))))) fun z => f (z ∘ ⇑(Equiv.symm (pm i)))
  simpa [Function.comp_assoc,(pm i).symm_apply_eq.2 (pm0 i).symm] using this
lemma lieb2 {E F g c} (A : Ax E) (h : Sm g) (g0 : Bn g) (g1 : ∀ v, Bn (D v g)) (G : Gr 5 (Up (n := 10) (ve mu)) E) (H : Gr 5 (Up (n := 10) (ve 0)) F)
    (k : ∀ z : Cf 10, c ≤ Up (ve mu) z-Up (ve 0) z+∑ i, Lm g (z ∘ pm i)) : c ≤ E-F := by
  let W : Cf 10 → ℝ := fun z => ∑ i, g (z i)*g (z i)
  have s1 (i : Fin 10) := sm_i h i
  --> s1 : ∀ (i : Fin 10), Sm fun z => g (z i)
  have s : Sm W := ContDiff.sum fun i _ => (s1 i).mul (s1 i)
  have w0 : Bn W := .sum fun _ => (g0.mul g0).comp _
  have w1 (v) : Bn fun z => D v W z := by
    simp only [W,D_sum fun i => (s1 i).mul (s1 i),D_mul (s1 _) (s1 _),D0a h]
    --> ⊢ Bn fun z => ∑ x, (D (v x) g (z x) * g (z x) + g (z x) * D (v x) g (z x))
    exact .sum fun _ => (((g1 _).mul g0).add (g0.mul (g1 _))).comp _
  obtain ⟨C3,h3⟩ := (w0.mul w0).add (g := Kn hf W W) (.sum fun _ => .sum fun _ => .mul (.const _) ((w1 _).mul (w1 _)))
  --> C3 : ℝ;  h3 : ∀ (x : Cf 10), |(fun x => W x * W x + Kn hf W W x) x| ≤ C3
  have c3 := (abs_nonneg _).trans (h3 0)
  --> c3 : 0 ≤ C3
  have u : Bd fun z : Cf 10 => Up (ve mu) z-E := by bd
  have un := (Up_b (n := 10) mu_pos.le).sub (.const E)
  --> un : Bn fun x => Up (ve mu) x - E
  obtain ⟨C1,h1⟩ := Q_lo 5 u un
  --> C1 : ℝ;  h1 : ∀ (f : Cf 10 → ℝ), Sta 5 f → N1 f ≤ Q hf (fun z => Up (ve mu) z - E) f f + C1
  obtain ⟨C2,c2,h2⟩ := Q_up (w := hf) u un fun _ => le_rfl
  --> C2 : ℝ;  c2 : C2 ≥ 0;  h2 : ∀ (f : Cf 10 → ℝ), Ts f → Q hf (fun z => Up (ve mu) z - E) f f ≤ C2 * N1 f
  refine sub_nonpos.1 (small (C := (3+C2*(2*C3*(1+C1)))/2) fun t t0 t1 => ?_)
  --> t : ℝ;  t0 : 0 < t;  t1 : t ≤ 1  ⊢ c - (E - F) ≤ (3 + C2 * (2 * C3 * (1 + C1))) / 2 * t
  obtain ⟨f,S,q⟩ := G.2 (t^2) (by positivity)
  --> f : Cf 10 → ℝ;  S : Sta 5 f;  q : Q hf (fun z => Up (ve mu) z - E) f f ≤ t ^ 2
  have a := S.t
  --> a : Ts f
  have b := a.mul s
  --> b : Ts fun x => W x * f x
  have n1 : N1 (fun z => W z*f z) ≤ 2*C3*N1 f := (hQ hf b1 b b).le ((hQ hf b1 a a).mul _) fun z => by
    --> z : Cf 10
    --> ⊢ Kn hf (fun x => W x * f x) (fun x => W x * f x) z + 1 * (W z * f z * (W z * f z)) ≤ 2 * C3 * (Kn hf f f z + 1 * (f z * f z))
    have : Kn hf (fun z => W z*f z) (fun z => W z*f z) z ≤ 2*W z^2*Kn hf f f z+2*f z^2*Kn hf W W z := by
      simp only [Kn,mul_sum,← sum_add_distrib,D_mul s a.s,hf]; gcongr 2 with i _ k
      --> i : Fin 10;  a✝¹ : i ∈ univ;  k : Fin 3;  a✝ : k ∈ univ
      --> ⊢ 1 / 2 * ((D (ev i k) W z * f z + W z * D (ev i k) f z) * (D (ev i k) W z * f z + W z * D (ev i k) f z)) ≤ 2 * W z ^ 2 * (1 / 2 * (D (ev i k) f z * D (ev i k) f z)) + 2 * f z ^ 2 * (1 / 2 * (D (ev i k) W z * D (ev i k) W z))
      linarith [sq_nonneg (D (ev i k) W z*f z-W z*D (ev i k) f z)]
    have x := Kn_pos (f := f) z; have y := Kn_pos (f := W) z
    --> x : 0 ≤ Kn hf f f z;  y : 0 ≤ Kn hf W W z
    linear_combination this+2*(Kn hf f f z+f z^2)*(abs_le.1 (h3 z)).2+2*mul_nonneg x y+sq_nonneg (W z*f z)
  have n2 : N1 f ≤ 1+C1 := by nlinarith [h1 f S]
  have p := G.1 _ (a.sub (b.cm t)) fun i j x y z => by
    --> i j : Fin 10;  x : i ≠ j;  y : ↑i < 5 ↔ ↑j < 5;  z : Fin 10 → Space
    --> ⊢ f (z ∘ ⇑(Equiv.swap i j)) - t * (W (z ∘ ⇑(Equiv.swap i j)) * f (z ∘ ⇑(Equiv.swap i j))) = -(f z - t * (W z * f z))
    have : W (z ∘ Equiv.swap i j) = W z := Equiv.sum_comp (Equiv.swap i j) fun i => g (z i)*g (z i)
    simp only [this,S.p i j x y z]; /-> ⊢ -f z - t * (W z * -f z) = -(f z - t * (W z * f z)) -/ ring
  --> p : 0 ≤ Q hf (fun z => Up (ve mu) z - E) (fun x => f x - t * (W x * f x)) fun x => f x - t * (W x * f x)
  rw [Q_quad u a b] at p; grw [q,h2 _ b,n1,n2] at p
  --> p : 0 ≤ t ^ 2 - 2 * t * Q hf (fun z => Up (ve mu) z - E) (fun x => W x * f x) f + t ^ 2 * (C2 * (2 * C3 * (1 + C1)))
  have l := sum_le_sum (s := univ) fun i _ => lieb1 A h a S.p i
  --> l : ∑ i, ∫ (z : Cf 10), Lm g (z ∘ ⇑(pm i)) * f z ^ 2 ≤ ∑ i, Q hf (fun z => Up (ve mu) z - E) (fun z => g (z i) * (g (z i) * f z)) f
  rw [← Q_sum u (fun i => (a.mul (s1 i)).mul (s1 i)) a] at l
  --> l : … ≤ Q hf (fun z => Up (ve mu) z - E) (fun z => ∑ i, g (z i) * (g (z i) * f z)) f
  simp only [← mul_assoc,← sum_mul] at l
  --> l : … ≤ Q hf (fun z => Up (ve mu) z - E) (fun z => (∑ i, g (z i) * g (z i)) * f z) f
  have m := ((hQ hf (U := fun z => Up (ve 0) z-F) (by bd) a a).add ((hN a).mul (c-(E-F)))).le ((hQ hf u a a).add (HI.sum univ fun i _ => hU ((Lm_b h).comp (smperm (pm i)).continuous) a)) fun z => by
    --> z : Cf 10
    --> ⊢ Kn hf f f z + (Up (ve 0) z - F) * (f z * f z) + (c - (E - F)) * f z ^ 2 ≤ Kn hf f f z + (Up (ve mu) z - E) * (f z * f z) + ∑ i, Lm g (z ∘ ⇑(pm i)) * f z ^ 2
    rw [← sum_mul]; /-> ⊢ … ≤ … + (∑ i, Lm g (z ∘ ⇑(pm i))) * f z ^ 2 -/ linear_combination f z^2*k z
  --> m : Q hf (fun z => Up (ve 0) z - F) f f + (c - (E - F)) * ∫ (z : Cf 10), f z ^ 2 ≤ Q hf (fun z => Up (ve mu) z - E) f f + ∑ i, ∫ (z : Cf 10), Lm g (z ∘ ⇑(pm i)) * f z ^ 2
  rw [S.o] at m
  --> m : Q hf (fun z => Up (ve 0) z - F) f f + (c - (E - F)) * 1 ≤ …
  refine le_of_mul_le_mul_left ?_ t0
  --> ⊢ t * (c - (E - F)) ≤ t * ((3 + C2 * (2 * C3 * (1 + C1))) / 2 * t)
  simp only [W] at p
  --> p : 0 ≤ t ^ 2 - 2 * t * Q hf (fun z => Up (ve mu) z - E) (fun x => (∑ i, g (x i) * g (x i)) * f x) f + t ^ 2 * (C2 * (2 * C3 * (1 + C1)))
  linear_combination p/2+t*(m+l+H.1 f a S.p+q)+t^2*t1
lemma upp {E F c} (G : Gr 5 (Up (n := 10) (ve mu)) E) (H : Gr 5 (Up (n := 10) (ve 0)) F) (k : ∀ z : Cf 10, Up (ve mu) z-Up (ve 0) z ≤ c) : E-F ≤ c := by
  refine le_of_forall_pos_le_add fun d h => ?_
  --> d : ℝ;  h : 0 < d  ⊢ E - F ≤ c + d
  obtain ⟨f,⟨a,p,o⟩,q⟩ := H.2 d h
  --> f : Cf 10 → ℝ;  q : Q hf (fun z => Up (ve 0) z - F) f f ≤ d;  a : Ts f;  p : Pauli 5 f
  --> o : ∫ (z : Cf 10), f z ^ 2 = 1
  have := (hQ hf (U := fun z => Up (ve mu) z-E) (by bd) a a).le ((hQ hf (U := fun z => Up (ve 0) z-F) (by bd) a a).add ((hN a).mul (c-(E-F)))) fun z => by linear_combination f z^2*k z
  --> this : Q hf (fun z => Up (ve mu) z - E) f f ≤ Q hf (fun z => Up (ve 0) z - F) f f + (c - (E - F)) * ∫ (z : Cf 10), f z ^ 2
  rw [o] at this; /-> this : Q hf (fun z => Up (ve mu) z - E) f f ≤ Q hf (fun z => Up (ve 0) z - F) f f + (c - (E - F)) * 1 -/ linarith [G.1 f a p]
end
end
section
open MeasureTheory Numerics Finset
noncomputable section
abbrev S2 := Metric.sphere (0:Space) 1
def sig : Measure S2 := (volume : Measure Space).toSphere
instance : IsFiniteMeasure sig := by unfold sig; infer_instance
def av (f : S2 → ℝ) := (∫ w, f w ∂sig)/(4*Real.pi)
lemma hS {f : S2 → ℝ} (h : Continuous f) : Integrable f sig := h.integrable_of_hasCompactSupport (.of_compactSpace _)
lemma polar {f : Space → ℝ} (h : Integrable f) : HI (volume.restrict (Set.Ioi 0)) (fun r : ℝ => 4*Real.pi*r^2*av fun w => f (r•w.1)) (∫ x, f x) := by
  have m := (volume : Measure Space).measurePreserving_homeomorphUnitSphereProd
  --> m : MeasurePreserving (⇑(homeomorphUnitSphereProd Space)) (Measure.comap Subtype.val volume) (volume.toSphere.prod (Measure.volumeIoiPow (Module.finrank ℝ Space - 1)))
  rw [show Module.finrank ℝ Space-1 = 2 by simp] at m
  --> m : MeasurePreserving (⇑(homeomorphUnitSphereProd Space)) (Measure.comap Subtype.val volume) (volume.toSphere.prod (Measure.volumeIoiPow 2))
  replace m := MeasurePreserving.symm (homeomorphUnitSphereProd Space).toMeasurableEquiv m
  --> m : MeasurePreserving (⇑(homeomorphUnitSphereProd Space).toMeasurableEquiv.symm) … (Measure.comap Subtype.val volume)
  have ms := (measurableSet_singleton (0:Space)).compl
  --> ms : MeasurableSet {0}ᶜ
  have i : Integrable (fun p : S2 × Set.Ioi (0:ℝ) => f (p.2.1•p.1.1)) (sig.prod (.volumeIoiPow 2)) := m.integrable_comp_of_integrable ((integrableOn_iff_comap_subtypeVal ms).1 h.integrableOn)
  have e := (integral_prod_symm _ i).symm.trans (m.integral_comp' fun x => f x.1)
  --> e : ∫ (y : ↑(Set.Ioi 0)), ∫ (x : ↑S2), f (↑(x, y).2 • ↑(x, y).1) ∂sig ∂Measure.volumeIoiPow 2 = ∫ (y : ↑{0}ᶜ), f ↑y ∂Measure.comap Subtype.val volume
  rw [integral_subtype_comap ms,restrict_compl_singleton] at e
  --> e : … = ∫ (x : Space), f x ∂volume
  have j := i.integral_prod_right
  --> j : Integrable (fun y => ∫ (x : ↑S2), f (↑(x, y).2 • ↑(x, y).1) ∂sig) (Measure.volumeIoiPow 2)
  unfold Measure.volumeIoiPow at e j
  --> e : (∫ (y : ↑(Set.Ioi 0)), … ∂(Measure.comap Subtype.val volume).withDensity fun r => ENNReal.ofReal (↑r ^ 2)) = ∫ (x : Space), f x ∂volume
  --> j : Integrable … ((Measure.comap Subtype.val volume).withDensity fun r => ENNReal.ofReal (↑r ^ 2))
  rw [integral_withDensity_eq_integral_toReal_smul (by fun_prop) (by simp)] at e
  --> e : ∫ (x : ↑(Set.Ioi 0)), (ENNReal.ofReal (↑x ^ 2)).toReal • ∫ (x_1 : ↑S2), f (↑(x_1, x).2 • ↑(x_1, x).1) ∂sig ∂Measure.comap Subtype.val volume = ∫ (x : Space), f x ∂volume
  rw [integrable_withDensity_iff_integrable_smul' (by fun_prop) (by simp)] at j
  --> j : Integrable (fun x => (ENNReal.ofReal (↑x ^ 2)).toReal • ∫ (x_1 : ↑S2), f (↑(x_1, x).2 • ↑(x_1, x).1) ∂sig) (Measure.comap Subtype.val volume)
  simp only [ENNReal.toReal_ofReal (sq_nonneg _),smul_eq_mul] at e j
  --> e : ∫ (x : ↑(Set.Ioi 0)), ↑x ^ 2 * ∫ (x_1 : ↑S2), f (↑x • ↑x_1) ∂sig ∂Measure.comap Subtype.val volume = ∫ (x : Space), f x ∂volume
  --> j : Integrable (fun x => ↑x ^ 2 * ∫ (x_1 : ↑S2), f (↑x • ↑x_1) ∂sig) (Measure.comap Subtype.val volume)
  refine HI.cg (f := fun r : ℝ => r^2*∫ w, f (r•w.1) ∂sig) ⟨(integrableOn_iff_comap_subtypeVal measurableSet_Ioi).2 j,(integral_subtype_comap measurableSet_Ioi _).symm.trans e⟩ (fun r => by unfold av; field_simp) rfl
section
variable {f g : S2 → ℝ}
lemma av_add (h : Continuous f) (k : Continuous g) : av (fun w => f w+g w) = av f+av g := by simp only [av,integral_add (hS h) (hS k),add_div]
lemma av_mul (c : ℝ) : av (fun w => c*f w) = c*av f := by simp only [av,integral_const_mul,mul_div_assoc]
lemma av_le (h : Continuous f) (k : Continuous g) (l : ∀ w, f w ≤ g w) : av f ≤ av g := div_le_div_of_nonneg_right (integral_mono (hS h) (hS k) l) (by positivity)
lemma av_cg (h : ∀ w, f w = g w) : av f = av g := by rw [funext h]
def GM (k : ℕ) := ∫ r in Set.Ioi (0:ℝ), r^k*Real.exp (-r^2)
lemma GMe (k : ℕ) : GM k = Real.Gamma ((k+1)/2)/2 := by
  have := integral_rpow_mul_exp_neg_rpow (p := 2) (q := k) two_pos (by linarith [(k.cast_nonneg : (0:ℝ) ≤ k)])
  simp only [Real.rpow_natCast,Real.rpow_two] at this; rw [GM,this]; ring
lemma GMi (k : ℕ) : Integrable fun r : ℝ => r^k*Real.exp (-r^2) := by
  simpa using integrable_rpow_mul_exp_neg_mul_sq one_pos (s := k) (by linarith [(k.cast_nonneg : (0:ℝ) ≤ k)])
lemma prod3 {f : Fin 3 → ℝ → ℝ} (h : ∀ i, Integrable (f i)) : HI volume (fun x : Space => ∏ i, f i (x i)) (∏ i, ∫ t, f i t) := by
  have m := EuclideanSpace.volume_preserving_symm_measurableEquiv_toLp (Fin 3)
  --> m : MeasurePreserving (⇑(MeasurableEquiv.toLp 2 (Fin 3 → ℝ)).symm) volume volume
  exact ⟨m.integrable_comp_of_integrable (Integrable.fintype_prod h),(m.integral_comp' fun x => ∏ i, f i (x i)).trans (integral_fintype_prod_volume_eq_prod f)⟩
def dt (u w : S2) : ℝ := inner ℝ u.1 w.1
@[fun_prop] lemma dt_c (u) : Continuous (dt u) := by unfold dt; /-> ⊢ Continuous fun w => inner ℝ ↑u ↑w -/ fun_prop
lemma dt_m (u w) : dt u w ∈ Set.Icc (-1) 1 := abs_le.1 (by simpa [dt] using abs_real_inner_le_norm u.1 w.1)
lemma mom (u) (k : ℕ) : av (fun w => dt u w^k) = (1+(-1)^k)/(k+1)/2 := by
  have h := prod3 fun i => GMi (if i=0 then k else 0)
  --> h : HI volume (fun x => ∏ i, (x.ofLp i ^ if i = 0 then k else 0) * Real.exp (-x.ofLp i ^ 2)) (∏ i, ∫ (t : ℝ), (t ^ if i = 0 then k else 0) * Real.exp (-t ^ 2))
  obtain ⟨L,l⟩ : ∃ L : Space ≃ₗᵢ[ℝ] Space, L u = e3 0 := ⟨_,Submodule.reflection_sub (by simp [e3])⟩
  replace h := h.cg (g := fun x => inner ℝ (e3 0) x^k*Real.exp (-‖x‖^2)) (fun x => by simp [Fin.prod_univ_three,nsq,e3,EuclideanSpace.inner_single_left,Real.exp_add]; ring) rfl
  --> h : HI volume (fun x => inner ℝ (e3 0) x ^ k * Real.exp (-‖x‖ ^ 2)) …
  have e := ((polar (L.measurePreserving.integrable_comp_of_integrable h.1)).2.trans (L.measurePreserving.integral_comp L.toHomeomorph.measurableEmbedding (fun x => inner ℝ (e3 0) x^k*Real.exp (-‖x‖^2)))).trans h.2
  --> e : ∫ (x : ℝ) in Set.Ioi 0, (fun r => 4 * Real.pi * r ^ 2 * av fun w => ((fun x => inner ℝ (e3 0) x ^ k * Real.exp (-‖x‖ ^ 2)) ∘ ⇑L) (r • ↑w)) x = ∏ i, ∫ (t : ℝ), (t ^ if i = 0 then k else 0) * Real.exp (-t ^ 2)
  rw [icg (g := fun r => (4*Real.pi*av fun w => dt u w^k)*(r^(k+2)*Real.exp (-r^2))) fun r => by
    --> r : ℝ
    --> ⊢ (4 * Real.pi * r ^ 2 * av fun w => ((fun x => inner ℝ (e3 0) x ^ k * Real.exp (-‖x‖ ^ 2)) ∘ ⇑L) (r • ↑w)) = (4 * Real.pi * av fun w => dt u w ^ k) * (r ^ (k + 2) * Real.exp (-r ^ 2))
    rw [av_cg (g := fun w => (r^k*Real.exp (-r^2))*dt u w^k) fun w => by simp [← l,norm_smul,inner_smul_right,dt]; ring,av_mul]; ring,integral_const_mul,← GM] at e
  --> e : (4 * Real.pi * av fun w => dt u w ^ k) * GM (k + 2) = …
  have a : ∫ r : ℝ, r^k*Real.exp (-r^2) = (1+(-1)^k)*GM k := by
    rw [← intervalIntegral.integral_Iic_add_Ioi (b := 0) (GMi k).integrableOn (GMi k).integrableOn,← GM,← neg_zero,← integral_comp_neg_Ioi,icg (g := fun r => (-1)^k*(r^k*Real.exp (-r^2))) fun r => by rw [neg_sq,neg_pow]; ring,integral_const_mul,← GM]; /-> ⊢ (-1) ^ k * GM k + GM k = (1 + (-1) ^ k) * GM k -/ ring
  have b : ∫ r : ℝ, Real.exp (-r^2) = √Real.pi := by simpa using integral_gaussian 1
  have c : GM (k+2) = (k+1)/2*GM k := by rw [GMe,GMe,← mul_div_assoc,← Real.Gamma_add_one (by positivity)]; congr 2; push_cast; /-> ⊢ (↑k + 2 + 1) / 2 = (↑k + 1) / 2 + 1 -/ ring
  have p : 0 < GM k := by rw [GMe]; /-> ⊢ 0 < Real.Gamma ((↑k + 1) / 2) / 2 -/ positivity
  rw [Fin.prod_univ_three] at e; simp [a,b,c] at e
  --> e : (4 * Real.pi * av fun w => dt u w ^ k) * ((↑k + 1) / 2 * GM k) = (1 + (-1) ^ k) * GM k * √Real.pi * √Real.pi
  rw [mul_assoc _ √_,Real.mul_self_sqrt Real.pi_pos.le] at e
  --> e : (4 * Real.pi * av fun w => dt u w ^ k) * ((↑k + 1) / 2 * GM k) = (1 + (-1) ^ k) * GM k * Real.pi
  field_simp at e ⊢; /-> e : (4 * av fun w => dt u w ^ k) * (↑k + 1) = 2 * (1 + (-1) ^ k)  ⊢ (av fun w => dt u w ^ k) * (↑k + 1) * 2 = 1 + (-1) ^ k -/ linarith
instance : Nonempty S2 := ⟨⟨e3 0,by simp [e3]⟩⟩
@[simp] lemma av_c (c : ℝ) : av (fun _ => c) = c := by
  have h := mom (Classical.arbitrary _) 0
  --> h : (av fun w => dt (Classical.arbitrary ↑S2) w ^ 0) = (1 + (-1) ^ 0) / (↑0 + 1) / 2
  norm_num at h
  --> h : (av fun w => 1) = 1
  simpa [h] using av_mul (f := fun _ => 1) c
lemma arch0 (u) {F : ℝ → ℝ} (c : ContinuousOn F (Set.Icc (-1) 1)) : av (fun w => F (dt u w)) = (∫ t in (-1)..1, F t)/2 := by
  have P (p : Polynomial ℝ) : av (fun w => p.eval (dt u w)) = (∫ t in (-1)..1, p.eval t)/2 := by
    induction p using Polynomial.induction_on' with
    --> q : Polynomial ℝ
    --> a : (av fun w => Polynomial.eval (dt u w) p) = (∫ (t : ℝ) in -1..1, Polynomial.eval t p) / 2
    --> b : (av fun w => Polynomial.eval (dt u w) q) = (∫ (t : ℝ) in -1..1, Polynomial.eval t q) / 2
    --> ⊢ (av fun w => Polynomial.eval (dt u w) (p + q)) = (∫ (t : ℝ) in -1..1, Polynomial.eval t (p + q)) / 2
    | add p q a b => simp only [Polynomial.eval_add]; /-> ⊢ (av fun w => Polynomial.eval (dt u w) p + Polynomial.eval (dt u w) q) = (∫ (t : ℝ) in -1..1, Polynomial.eval t p + Polynomial.eval t q) / 2 -/ rw [av_add (by fun_prop) (by fun_prop),a,b,intervalIntegral.integral_add (p.continuous.intervalIntegrable _ _) (q.continuous.intervalIntegrable _ _),add_div]
    --> n : ℕ;  a : ℝ
    --> ⊢ (av fun w => Polynomial.eval (dt u w) ((Polynomial.monomial n) a)) = (∫ (t : ℝ) in -1..1, Polynomial.eval t ((Polynomial.monomial n) a)) / 2
    | monomial n a => simp [av_mul,mom]; /-> ⊢ a * ((1 + (-1) ^ n) / (↑n + 1) / 2) = a * ((1 - (-1) ^ (n + 1)) / (↑n + 1)) / 2 -/ ring
  have C := c.comp_continuous (dt_c u) (dt_m u)
  --> C : Continuous (F ∘ dt u)
  refine eq_of_forall_dist_le fun e h => ?_
  --> e : ℝ;  h : e > 0  ⊢ dist (av fun w => F (dt u w)) ((∫ (t : ℝ) in -1..1, F t) / 2) ≤ e
  obtain ⟨p,k⟩ := exists_polynomial_near_of_continuousOn _ _ F c (e/2) (half_pos h)
  --> p : Polynomial ℝ;  k : ∀ x ∈ Set.Icc (-1) 1, |Polynomial.eval x p - F x| < e / 2
  have a := av_le C (g := fun w => p.eval (dt u w)+e/2) (by fun_prop) fun w => by dsimp; /-> w : ↑S2  ⊢ F (dt u w) ≤ Polynomial.eval (dt u w) p + e / 2 -/ linarith [(abs_lt.1 (k _ (dt_m u w))).1]
  --> a : av (F ∘ dt u) ≤ av fun w => Polynomial.eval (dt u w) p + e / 2
  have b := av_le (f := fun w => p.eval (dt u w)+ -e/2) (by fun_prop) C fun w => by dsimp; /-> w : ↑S2  ⊢ Polynomial.eval (dt u w) p + -e / 2 ≤ F (dt u w) -/ linarith [(abs_lt.1 (k _ (dt_m u w))).2]
  --> b : (av fun w => Polynomial.eval (dt u w) p + -e / 2) ≤ av (F ∘ dt u)
  rw [av_add (by fun_prop) (by fun_prop),P,av_c,Function.comp_def] at a b
  --> a : (av fun x => F (dt u x)) ≤ (∫ (t : ℝ) in -1..1, Polynomial.eval t p) / 2 + e / 2
  --> b : (∫ (t : ℝ) in -1..1, Polynomial.eval t p) / 2 + -e / 2 ≤ av fun x => F (dt u x)
  have d := intervalIntegral.norm_integral_le_of_norm_le_const (a := -1) (b := 1) (f := fun t => p.eval t-F t) fun t m => (k t (Set.Ioc_subset_Icc_self (by simpa using m))).le
  --> d : ‖∫ (x : ℝ) in -1..1, Polynomial.eval x p - F x‖ ≤ e / 2 * |1 - -1|
  rw [intervalIntegral.integral_sub (p.continuous.intervalIntegrable _ _) (c.intervalIntegrable_of_Icc (by simp))] at d
  --> d : ‖(∫ (x : ℝ) in -1..1, Polynomial.eval x p) - ∫ (x : ℝ) in -1..1, F x‖ ≤ e / 2 * |1 - -1|
  norm_num [abs_le] at d
  --> d : ∫ (x : ℝ) in -1..1, F x ≤ … + e ∧ ∫ (x : ℝ) in -1..1, Polynomial.eval x p ≤ e + ∫ (x : ℝ) in -1..1, F x
  rw [Real.dist_eq,abs_le]; /-> ⊢ -e ≤ (av fun w => F (dt u w)) - (∫ (t : ℝ) in -1..1, F t) / 2 ∧ (av fun w => F (dt u w)) - (∫ (t : ℝ) in -1..1, F t) / 2 ≤ e -/ constructor <;> linarith
lemma arch (u) {M m : ℝ} (h : 0 < m) (k : m < M) {F G : ℝ → ℝ} (c : ContinuousOn F (Set.Ioi 0)) (d : ∀ x > 0, HasDerivAt G (x*F x) x) :
    av (fun w => F √(M^2+m^2-2*M*m*dt u w)) = (G (M+m)-G (M-m))/(2*M*m) := by
  have hM := h.trans k
  --> hM : 0 < M
  have p (t : ℝ) (l : t ∈ Set.Icc (-1) 1) : 0 < M^2+m^2-2*M*m*t := by nlinarith [mul_pos hM h,l.2,pow_pos (sub_pos.2 k) 2]
  have C : ContinuousOn (fun t => F √(M^2+m^2-2*M*m*t)) (Set.Icc (-1) 1) := c.comp (by fun_prop) fun t l => Real.sqrt_pos.2 (p t l)
  rw [arch0 u C,intervalIntegral.integral_eq_sub_of_hasDerivAt (f := fun t => G √(M^2+m^2-2*M*m*t)/(-(M*m))) _ (C.intervalIntegrable_of_Icc (by simp))]
  --> ⊢ (G √(M ^ 2 + m ^ 2 - 2 * M * m * 1) / -(M * m) - G √(M ^ 2 + m ^ 2 - 2 * M * m * -1) / -(M * m)) / 2 = …
  · rw [show M^2+m^2-2*M*m*1 = (M-m)^2 by ring,show M^2+m^2-2*M*m* -1 = (M+m)^2 by ring,Real.sqrt_sq (by linarith),Real.sqrt_sq (by linarith)]; field_simp; /-> ⊢ -G (M - m) - -G (M + m) = G (M + m) - G (M - m) -/ ring
  --> ⊢ ∀ x ∈ Set.uIcc (-1) 1, HasDerivAt (fun t => G √(M ^ 2 + m ^ 2 - 2 * M * m * t) / -(M * m)) (F √(M ^ 2 + m ^ 2 - 2 * M * m * x)) x
  intro t l
  --> t : ℝ;  l : t ∈ Set.uIcc (-1) 1
  --> ⊢ HasDerivAt (fun t => G √(M ^ 2 + m ^ 2 - 2 * M * m * t) / -(M * m)) (F √(M ^ 2 + m ^ 2 - 2 * M * m * t)) t
  have q := p t (by simpa using l)
  --> q : 0 < M ^ 2 + m ^ 2 - 2 * M * m * t
  have s := Real.sqrt_pos.2 q
  --> s : 0 < √(M ^ 2 + m ^ 2 - 2 * M * m * t)
  refine (((d _ s).comp t ((((hasDerivAt_id' t).const_mul (2*M*m)).const_sub (M^2+m^2)).sqrt q.ne')).div_const _).congr_deriv ?_
  --> ⊢ √(M ^ 2 + m ^ 2 - 2 * M * m * t) * F √(M ^ 2 + m ^ 2 - 2 * M * m * t) * (-(2 * M * m * 1) / (2 * √(M ^ 2 + m ^ 2 - 2 * M * m * t))) / -(M * m) = F √(M ^ 2 + m ^ 2 - 2 * M * m * t)
  generalize √(M^2+m^2-2*M*m*t) = x at *; /-> x : ℝ;  s : 0 < x  ⊢ x * F x * (-(2 * M * m * 1) / (2 * x)) / -(M * m) = F x -/ field_simp
structure St (f : S2 → ℝ) (a b s : ℝ) : Prop where
  c : Continuous f
  l : a ≤ av f
  u : av f ≤ b
  p : 0 ≤ s
  v : av (fun w => f w^2)-av f^2 ≤ s^2
lemma av_q (h : Continuous f) (a b c : ℝ) : av (fun w => a*f w^2+b*f w+c) = a*av (fun w => f w^2)+b*av f+c := by
  rw [av_add (by fun_prop) (by fun_prop),av_add (by fun_prop) (by fun_prop),av_mul,av_mul,av_c]
lemma av_v (h : Continuous f) : av f^2 ≤ av fun w => f w^2 := by
  have := av_le (f := fun _ => 0) (g := fun w => 1*f w^2+(-2*av f)*f w+av f^2) (by fun_prop) (by fun_prop) fun w => by linarith [sq_nonneg (f w-av f)]
  --> this : (av fun x => 0) ≤ av fun w => 1 * f w ^ 2 + -2 * av f * f w + av f ^ 2
  rw [av_q h,av_c] at this; /-> this : 0 ≤ (1 * av fun w => f w ^ 2) + -2 * av f * av f + av f ^ 2 -/ linarith
variable {a b s a' b' s' : ℝ}
lemma St.lin (h : St f a b s) (k : St g a' b' s') (e : ℝ) : av (fun w => (e*f w+g w)^2)-av (fun w => e*f w+g w)^2 ≤ (|e| *s+s')^2 := by
  have := h.c; have := k.c
  --> this✝ : Continuous f;  this : Continuous g
  have E (t : ℝ) : av (fun w => (t*f w+g w)^2)-av (fun w => t*f w+g w)^2 ≤ s^2*(t*t)+2*(av (fun w => f w*g w)-av f*av g)*t+s'^2 := by
    rw [av_cg (g := fun w => t^2*f w^2+2*t*(f w*g w)+g w^2) fun w => by ring]
    --> ⊢ (av fun w => t ^ 2 * f w ^ 2 + 2 * t * (f w * g w) + g w ^ 2) - (av fun w => t * f w + g w) ^ 2 ≤ …
    simp (disch := fun_prop) only [av_add,av_mul]; /-> ⊢ (((t ^ 2 * av fun w => f w ^ 2) + 2 * t * av fun w => f w * g w) + av fun w => g w ^ 2) - (t * av f + av g) ^ 2 ≤ … -/ linear_combination t^2*h.v+k.v
  have d := discrim_le_zero fun t => (sub_nonneg.2 (av_v (by fun_prop))).trans (E t)
  --> d : discrim (s ^ 2) (2 * ((av fun w => f w * g w) - av f * av g)) (s' ^ 2) ≤ 0
  have l : |av (fun w => f w*g w)-av f*av g| ≤ s*s' := abs_le_of_sq_le_sq (by unfold discrim at d; linarith) (mul_nonneg h.p k.p)
  have m := le_abs_self (e*(av (fun w => f w*g w)-av f*av g))
  --> m : e * ((av fun w => f w * g w) - av f * av g) ≤ |e * ((av fun w => f w * g w) - av f * av g)|
  rw [abs_mul] at m; /-> m : e * ((av fun w => f w * g w) - av f * av g) ≤ |e| * |(av fun w => f w * g w) - av f * av g| -/ linear_combination E e+2*m+2*|e| *l-s^2*sq_abs e
lemma St.add (h : St f a b s) (k : St g a' b' s') {e : ℝ} (p : 0 ≤ e) : St (fun w => e*f w+g w) (e*a+a') (e*b+b') (e*s+s') := by
  have c : Continuous fun w => e*f w := continuous_const.mul h.c
  refine ⟨c.add k.c,?_,?_,add_nonneg (mul_nonneg p h.p) k.p,by simpa [abs_of_nonneg p] using h.lin k e⟩ <;> rw [av_add c k.c,av_mul] <;> gcongr
  --> ⊢ a ≤ av f
  exacts [h.l,k.l,h.u,k.u]
lemma St.rng (c : Continuous f) (h : ∀ w, a ≤ f w ∧ f w ≤ b) : St f a b ((b-a)/2) := by
  have l := av_le continuous_const c fun w => (h w).1
  --> l : (av fun x => a) ≤ av f
  have u := av_le c continuous_const fun w => (h w).2
  --> u : av f ≤ av fun x => b
  have := av_le (g := fun _ => 0) (f := fun w => 1*f w^2+(-a-b)*f w+a*b) (by fun_prop) (by fun_prop) fun w => by nlinarith [h w]
  --> this : (av fun w => 1 * f w ^ 2 + (-a - b) * f w + a * b) ≤ av fun x => 0
  rw [av_q c] at this; rw [av_c] at *
  --> l : a ≤ av f;  u : av f ≤ b;  this : (1 * av fun w => f w ^ 2) + (-a - b) * av f + a * b ≤ 0
  exact ⟨c,l,u,by linarith,by linarith [sq_nonneg (av f-(a+b)/2)]⟩
lemma St.cg (h : St f a b s) (e : ∀ w, g w = f w) (x : a' = a) (y : b' = b) (z : s' = s) : St g a' b' s' := by rwa [funext e,x,y,z]
end
lemma w2s {x : ℝ} (h : 0 < x) (k : x < 1) : HasSum (fun n : ℕ => x^(2*(n+2))/(2*(n+2:ℕ)+1)) (w2 x) := by
  rw [hasSum_nat_add_iff (f := fun n : ℕ => x^(2*n)/(2*n+1)) 2]
  --> ⊢ HasSum (fun n => x ^ (2 * n) / (2 * ↑n + 1)) (w2 x + ∑ i ∈ range 2, x ^ (2 * i) / (2 * ↑i + 1))
  have := (Real.hasSum_log_sub_log_of_abs_lt_one (x := x) (by rwa [abs_of_pos h])).div_const (2*x)
  --> this : HasSum (fun i => 2 * (1 / (2 * ↑i + 1)) * x ^ (2 * i + 1) / (2 * x)) ((Real.log (1 + x) - Real.log (1 - x)) / (2 * x))
  rw [show w2 x+∑ n ∈ range 2, x^(2*n)/(2*n+1) = (Real.log (1+x)-Real.log (1-x))/(2*x) by simp [w2,sum_range_succ]; /-> ⊢ … - 1 - x ^ 2 / 3 + (1 + x ^ 2 / (2 + 1)) = (Real.log (1 + x) - Real.log (1 - x)) / (2 * x) -/ ring]
  --> ⊢ HasSum (fun n => x ^ (2 * n) / (2 * ↑n + 1)) ((Real.log (1 + x) - Real.log (1 - x)) / (2 * x))
  exact this.congr_fun fun n => by field_simp; /-> n : ℕ  ⊢ x ^ (2 * n) * x = x ^ (2 * n + 1) -/ ring
lemma coul (u) {M m x : ℝ} (h : 0 ≤ m) (k : m < M) (x0 : 0 < x) (x1 : x < 1) (l : m/M ≤ x) (y : ℝ) :
    av (fun w => 1/√(M^2+m^2-2*M*m*dt u w)-y*dt u w) = 1/M ∧ av (fun w => (1/√(M^2+m^2-2*M*m*dt u w)-y*dt u w)^2) ≤ (1+w2 x)/M^2+(m/M/M-y)^2/3 := by
  have hM := h.trans_lt k
  --> hM : 0 < M
  have m1 := mom u 1; have m2 := mom u 2; norm_num at m1 m2
  --> m1 : (av fun w => dt u w) = 0;  m2 : (av fun w => dt u w ^ 2) = 1 / 3
  rcases h.eq_or_lt with rfl|h
  --> h : 0 ≤ 0;  k : 0 < M;  l : 0 / M ≤ x
  --> ⊢ (av fun w => 1 / √(M ^ 2 + 0 ^ 2 - 2 * M * 0 * dt u w) - y * dt u w) = 1 / M ∧ (av fun w => (1 / √(M ^ 2 + 0 ^ 2 - 2 * M * 0 * dt u w) - y * dt u w) ^ 2) ≤ (1 + w2 x) / M ^ 2 + (0 / M / M - y) ^ 2 / 3
  · have : 0 ≤ w2 x := (w2s x0 x1).nonneg fun _ => by positivity
    simp only [show ∀ t, M^2+0^2-2*M*0*t = M^2 by simp,Real.sqrt_sq hM.le]
    --> ⊢ (av fun w => 1 / M - y * dt u w) = 1 / M ∧ (av fun w => (1 / M - y * dt u w) ^ 2) ≤ …
    constructor
    --> ⊢ (av fun w => 1 / M - y * dt u w) = 1 / M
    · rw [av_cg (g := fun w => 0*dt u w^2+ -y*dt u w+1/M) fun _ => by ring,av_q (dt_c u),m1]; /-> ⊢ (0 * av fun w => dt u w ^ 2) + -y * 0 + 1 / M = 1 / M -/ ring
    --> ⊢ (av fun w => (1 / M - y * dt u w) ^ 2) ≤ (1 + w2 x) / M ^ 2 + (0 / M / M - y) ^ 2 / 3
    · rw [av_cg (g := fun w => y^2*dt u w^2+(-2*y/M)*dt u w+1/M^2) fun _ => by ring,av_q (dt_c u),m1,m2]; /-> ⊢ y ^ 2 * (1 / 3) + -2 * y / M * 0 + 1 / M ^ 2 ≤ (1 + w2 x) / M ^ 2 + (0 / M / M - y) ^ 2 / 3 -/ linear_combination this/M^2
  --> h : 0 < m
  have e (w) : y*dt u w = y/(2*M*m)*(M^2+m^2-√(M^2+m^2-2*M*m*dt u w)^2) := by
    rw [Real.sq_sqrt (by nlinarith [mul_pos hM h,(dt_m u w).2,sq_nonneg (M-m)])]; field_simp; /-> ⊢ y * dt u w * 2 * M * m = y * (M ^ 2 + m ^ 2 - (M ^ 2 + m ^ 2 - dt u w * 2 * M * m)) -/ ring
  have wm : w2 (m/M) ≤ w2 x := hasSum_le (fun n => by gcongr) (w2s (by positivity) (l.trans_lt x1)) (w2s x0 x1)
  simp only [e]
  --> ⊢ (av fun w => … - y / (2 * M * m) * (M ^ 2 + m ^ 2 - … ^ 2)) = 1 / M ∧ (av fun w => (1 / √(M ^ 2 + m ^ 2 - 2 * M * m * dt u w) - y / (2 * M * m) * (M ^ 2 + m ^ 2 - √(M ^ 2 + m ^ 2 - 2 * M * m * dt u w) ^ 2)) ^ 2) ≤ …
  obtain ⟨c,hc⟩ : ∃ c, c = y/(2*M*m) := ⟨_,rfl⟩
  rw [← hc]
  --> ⊢ (av fun w => … - c * …) = 1 / M ∧ (av fun w => (… - c * …) ^ 2) ≤ …
  have C : ContinuousOn (fun d : ℝ => 1/d-c*(M^2+m^2-d^2)) (Set.Ioi 0) := .sub (.div (by fun_prop) (by fun_prop) fun _ h => ne_of_gt h) (by fun_prop)
  have P (n : ℕ) (a x : ℝ) := (hasDerivAt_pow n x).const_mul a
  --> P : ∀ (n : ℕ) (a x : ℝ), HasDerivAt (fun y => a * y ^ n) (a * (↑n * x ^ (n - 1))) x
  constructor
  --> ⊢ (av fun w => 1 / √(M ^ 2 + m ^ 2 - 2 * M * m * dt u w) - c * (M ^ 2 + m ^ 2 - √(M ^ 2 + m ^ 2 - 2 * M * m * dt u w) ^ 2)) = 1 / M
  · rw [arch u h k C fun x p => (((P 1 1 x).fun_add (P 2 (-c*(M^2+m^2)/2) x)).fun_add (P 4 (c/4) x)).congr_deriv (by norm_num; field_simp; ring)]; field_simp; /-> ⊢ (M + m) * ((2 + -((M + m) * c * (M ^ 2 + m ^ 2))) * 4 + (M + m) ^ 3 * c * 2) - (M - m) * (4 * (2 + -(c * (M ^ 2 + m ^ 2) * (M - m))) + c * 2 * (M - m) ^ 3) = m * 2 ^ 2 * 4 -/ ring
  --> ⊢ (av fun w => (1 / √(M ^ 2 + m ^ 2 - 2 * M * m * dt u w) - c * (M ^ 2 + m ^ 2 - √(M ^ 2 + m ^ 2 - 2 * M * m * dt u w) ^ 2)) ^ 2) ≤ (1 + w2 x) / M ^ 2 + (m / M / M - y) ^ 2 / 3
  · rw [arch u h k (F := fun d => (1/d-c*(M^2+m^2-d^2))^2) (C.pow 2) fun x p => ((((((Real.hasDerivAt_log p.ne').fun_add (P 1 (-2*c*(M^2+m^2)) x)).fun_add (P 3 (2*c/3) x)).fun_add (P 2 (c^2*(M^2+m^2)^2/2) x)).fun_add (P 4 (-c^2*(M^2+m^2)/2) x)).fun_add (P 6 (c^2/6) x)).congr_deriv (by norm_num; field_simp; /-> x0 : 0 < x✝;  x1 : x✝ < 1;  l : m / M ≤ x✝;  wm : w2 (m / M) ≤ w2 x✝;  p : x > 0  ⊢ 2 * (1 + -(x * 2 * c * (M ^ 2 + m ^ 2)) + x ^ 3 * 2 * c + x ^ 2 * c ^ 2 * (M ^ 2 + m ^ 2) ^ 2) + -(x ^ 4 * c ^ 2 * (M ^ 2 + m ^ 2) * 4) + x ^ 6 * 2 * c ^ 2 = 2 * (1 - x * c * (M ^ 2 + m ^ 2 - x ^ 2)) ^ 2 -/ ring)]
    grw [← wm]; rw [w2,one_add_div hM.ne',one_sub_div hM.ne',Real.log_div (by linarith) hM.ne',Real.log_div (by linarith) hM.ne',hc]
    apply le_of_eq; field_simp; ring
lemma ee_mono {a b} (h : 0 < a) (k : a ≤ b) : ee a ≤ ee b := (add_le_add_iff_right mu).2 (vm_lip h k)
lemma eU_ge {a b} (h : 0 < a) (k : b < big → a ≤ b) : ee a ≤ eU b := by
  unfold eU; split_ifs with l
  --> l : big ≤ b  ⊢ ee a ≤ mu
  · have : vv a ≤ _ := vm_le mu_pos.le h; unfold ee; /-> this : vv a ≤ 1 / a  ⊢ vv a - 1 / a + mu ≤ mu -/ linarith
  --> l : ¬big ≤ b  ⊢ ee a ≤ ee b
  · exact ee_mono h (k (not_le.1 l))
structure In (a b r : ℝ) : Prop where
  p : 0 ≤ a
  q : 0 < b
  g : a < big
  l : a ≤ r
  u : b < big → r ≤ b
lemma In.gp {a b c d r y} (h : In a b r) (k : In c d y) : gap a b c d ≤ |r-y| := by
  have {a b c d r y : ℝ} (h : In a b r) (k : In c d y) : a-d ≤ |r-y| := by
    by_cases! l : d < big
    --> l : d < big
    · linarith [k.u l,h.l,le_abs_self (r-y)]
    --> l : big ≤ d
    · linarith [h.g,abs_nonneg (r-y)]
  exact max_le (abs_nonneg _) (max_le (this h k) (abs_sub_comm r y ▸ this k h))
lemma de_eq (r y : ℝ) (u w : S2) : de (r•w.1-y•u.1) = √((r-y)^2+eps^2+2*r*y*(1-dt u w)) := by
  unfold de; congr 1; rw [norm_sub_sq_real,real_inner_comm]; simp [norm_smul,inner_smul_left,inner_smul_right,dt]; /-> ⊢ r ^ 2 - 2 * (r * (y * inner ℝ ↑u ↑w)) + y ^ 2 + eps ^ 2 = (r - y) ^ 2 + eps ^ 2 + 2 * r * y * (1 - inner ℝ ↑u ↑w) -/ ring
lemma ve_ee (x) : ve mu x = 1/de x+(ee (de x)-mu) := by unfold ee vv ve vm; /-> ⊢ Real.exp (-mu * de x) / de x = 1 / de x + (Real.exp (-mu * de x) / de x - 1 / de x + mu - mu) -/ ring
lemma stv {a b c d r y} (h : In a b r) (hb : b < big) (k : In c d y) (u : S2) (t : ℝ) {g} (hg : g ≤ |r-y|) : St (fun w => ve mu (r•w.1-y•u.1)-t*dt u w) (mL a b c d) (mU a b c d) (sd a b c d t g) := by
  have ep := eps_pos; have r0 := h.p.trans h.l; have y0 := k.p.trans k.l; have rb := h.u hb
  --> ep : 0 < eps;  r0 : 0 ≤ r;  y0 : 0 ≤ y;  rb : r ≤ b
  have ry := mul_nonneg r0 y0
  --> ry : 0 ≤ r * y
  obtain ⟨M,m,hp,hq⟩ : ∃ M m, M+m = √((r+y)^2+eps^2) ∧ M-m = √((r-y)^2+eps^2) := ⟨(√((r+y)^2+eps^2)+√((r-y)^2+eps^2))/2,(√((r+y)^2+eps^2)-√((r-y)^2+eps^2))/2,by ring,by ring⟩
  have p2 : (M+m)^2 = (r+y)^2+eps^2 := by rw [hp,Real.sq_sqrt (by positivity)]
  have q2 : (M-m)^2 = (r-y)^2+eps^2 := by rw [hq,Real.sq_sqrt (by positivity)]
  have p1 : r+y ≤ M+m := hp ▸ Real.le_sqrt_of_sq_le (by simp [sq_nonneg])
  have q1 : |r-y| ≤ M-m := hq ▸ Real.le_sqrt_of_sq_le (by simp [sq_nonneg])
  have q0 : eps ≤ M-m := hq ▸ Real.le_sqrt_of_sq_le (by simp [sq_nonneg])
  have p3 : M+m ≤ r+y+eps := hp ▸ Real.sqrt_le_iff.2 ⟨by positivity,by linarith [mul_nonneg ep.le (add_nonneg r0 y0)]⟩
  have m0 : 0 ≤ m := by have : M-m ≤ M+m := by rw [hp,hq]; /-> ⊢ √((r - y) ^ 2 + eps ^ 2) ≤ √((r + y) ^ 2 + eps ^ 2) -/ exact Real.sqrt_le_sqrt (by linarith)
                        linarith
  have q3 : M-m ≤ |r-y|+eps := hq ▸ Real.sqrt_le_iff.2 ⟨by positivity,by linarith [mul_nonneg ep.le (abs_nonneg (r-y)),sq_abs (r-y)]⟩
  have Mm : M*m = r*y := by linarith
  have M0 : 0 < M := by linarith
  have Mr : r ≤ M := by linarith [(abs_le.1 q1).2]
  have My : y ≤ M := by linarith [(abs_le.1 q1).1]
  have mr : m ≤ r := le_of_mul_le_mul_left (by linear_combination Mm+r*My) M0
  have my : m ≤ y := le_of_mul_le_mul_left (by linear_combination Mm+y*Mr) M0
  have hm : m ≤ min b d := le_min (by linarith) (by by_cases! l : d < big; linarith [k.u l]; /-> l : big ≤ d  ⊢ m ≤ d -/ linarith)
  have hM : max (max a c) eps ≤ M := max_le (max_le (h.l.trans Mr) (k.l.trans My)) (by linarith)
  have im : 0 ≤ iM b d ∧ iM b d ≤ 1/M := by
    unfold iM; split_ifs with l
    --> l : big ≤ d  ⊢ 0 ≤ 0 ∧ 0 ≤ 1 / M
    · exact ⟨le_rfl,by positivity⟩
    --> l : ¬big ≤ d  ⊢ 0 ≤ 1 / (max b d + eps) ∧ 1 / (max b d + eps) ≤ 1 / M
    have := h.q
    --> this : 0 < b
    exact ⟨by positivity,one_div_le_one_div_of_le M0 (by rcases abs_cases (r-y) with e|e <;> linarith [e.1,k.u (not_le.1 l),le_max_left b d,le_max_right b d])⟩
  have n0 := lt_min h.q k.q
  --> n0 : 0 < min b d
  have N0 : 0 < max (max a c) eps := by positivity
  unfold mL mU sd; dsimp only
  --> ⊢ St … (iM b d + (eL a b c d - mu)) (1 / max (max a c) eps + (eU (b + d + eps) - mu)) (√((w2 (min b d / max (max (max a c) eps) (min b d + max eps g)) + eps) / max (max a c) eps ^ 2 + max |a * c * iM b d ^ 3 - t| |min b d / max (max (max a c) eps) (min b d + max eps g) / max (max a c) eps - t| ^ 2 / 3) + (eU (b + d + eps) - eL a b c d) / 2)
  generalize min b d = n at *; generalize max (max a c) eps = N at *
  --> n : ℝ;  hm : m ≤ n;  n0 : 0 < n;  N : ℝ;  hM : N ≤ M;  N0 : 0 < N
  --> ⊢ St … (iM b d + (eL a b c d - mu)) (1 / N + (eU (b + d + eps) - mu)) (√((w2 (n / max N (n + max eps g)) + eps) / N ^ 2 + max |a * c * iM b d ^ 3 - t| |n / max N (n + max eps g) / N - t| ^ 2 / 3) + (eU (b + d + eps) - eL a b c d) / 2)
  have x0 : 0 < n/max N (n+max eps g) := by positivity
  have x1 : n/max N (n+max eps g) < 1 := (div_lt_one (by positivity)).2 (lt_max_of_lt_right (by linarith [le_max_left eps g]))
  have x2 : m/M ≤ n/max N (n+max eps g) := by
    rcases max_choice N (n+max eps g) with e|e <;> rw [e]
    --> e : max N (n + max eps g) = N  ⊢ m / M ≤ n / N
    · gcongr
    --> e : max N (n + max eps g) = n + max eps g  ⊢ m / M ≤ n / (n + max eps g)
    · rw [div_le_div_iff₀ M0 (by positivity)]; /-> ⊢ m * (n + max eps g) ≤ n * M -/ linear_combination n*max_le q0 (hg.trans q1)+max eps g*hm
  generalize n/max N (n+max eps g) = x at *
  --> x : ℝ;  x0 : 0 < x;  x1 : x < 1;  x2 : m / M ≤ x
  --> ⊢ St … (iM b d + (eL a b c d - mu)) (1 / N + (eU (b + d + eps) - mu)) (√((w2 x + eps) / N ^ 2 + max |a * c * iM b d ^ 3 - t| |x / N - t| ^ 2 / 3) + (eU (b + d + eps) - eL a b c d) / 2)
  have E (w : S2) : √(M^2+m^2-2*M*m*dt u w) = de (r•w.1-y•u.1) := by rw [de_eq]; congr 1; /-> ⊢ M ^ 2 + m ^ 2 - 2 * M * m * dt u w = (r - y) ^ 2 + eps ^ 2 + 2 * r * y * (1 - dt u w) -/ linear_combination q2+2*(1-dt u w)*Mm
  obtain ⟨e1,e2⟩ := coul u m0 (by linarith) x0 x1 x2 t
  --> e1 : (av fun w => 1 / √(M ^ 2 + m ^ 2 - 2 * M * m * dt u w) - t * dt u w) = 1 / M
  --> e2 : (av fun w => (1 / √(M ^ 2 + m ^ 2 - 2 * M * m * dt u w) - t * dt u w) ^ 2) ≤ (1 + w2 x) / M ^ 2 + (m / M / M - t) ^ 2 / 3
  simp only [E] at e1 e2
  --> e1 : (av fun w => 1 / de (r • ↑w - y • ↑u) - t * dt u w) = 1 / M
  --> e2 : (av fun w => (1 / de (r • ↑w - y • ↑u) - t * dt u w) ^ 2) ≤ (1 + w2 x) / M ^ 2 + (m / M / M - t) ^ 2 / 3
  have C : Continuous fun w : S2 => 1/de (r•w.1-y•u.1) := .div (by fun_prop) (by fun_prop) fun _ => (de_pos _).ne'
  have w0 : 0 ≤ w2 x := (w2s x0 x1).nonneg fun _ => by positivity
  have A : St (fun w => 1/de (r•w.1-y•u.1)-t*dt u w) (iM b d) (1/N) √((w2 x+eps)/N^2+max |a*c*iM b d^3-t| |x/N-t|^2/3) := by
    refine ⟨C.sub (by fun_prop),e1 ▸ im.2,e1 ▸ one_div_le_one_div_of_le N0 hM,by positivity,?_⟩
    --> ⊢ (av fun w => (1 / de (r • ↑w - y • ↑u) - t * dt u w) ^ 2) - (av fun w => …) ^ 2 ≤ … ^ 2
    rw [Real.sq_sqrt (by positivity),e1]
    --> ⊢ … - (1 / M) ^ 2 ≤ (w2 x + eps) / N ^ 2 + …
    have i : w2 x/M^2 ≤ (w2 x+eps)/N^2 := by gcongr; /-> ⊢ w2 x ≤ w2 x + eps -/ linarith
    have j : |m/M/M-t| ≤ max |a*c*iM b d^3-t| |x/N-t| := abs_le_max_abs_abs (by
      --> ⊢ a * c * iM b d ^ 3 - t ≤ m / M / M - t
      rw [show m/M/M = r*y*(1/M)^3 by rw [← Mm]; field_simp]; have := im.1; have := k.p; gcongr; exacts [h.l,k.l,im.2]) (by gcongr ?_/?_-_)
    replace j := pow_le_pow_left₀ (abs_nonneg _) j 2; rw [sq_abs] at j
    --> j : (m / M / M - t) ^ 2 ≤ max |a * c * iM b d ^ 3 - t| |x / N - t| ^ 2
    linear_combination e2+i+j/3
  have B := St.rng (f := fun w => ve mu (r•w.1-y•u.1)-1/de (r•w.1-y•u.1)) (a := eL a b c d-mu) (b := eU (b+d+eps)-mu) (.sub (by fun_prop) C) fun w => by
    --> w : ↑S2
    --> ⊢ eL a b c d - mu ≤ ve mu (r • ↑w - y • ↑u) - 1 / de (r • ↑w - y • ↑u) ∧ ve mu (r • ↑w - y • ↑u) - 1 / de (r • ↑w - y • ↑u) ≤ eU (b + d + eps) - mu
    simp only [ve_ee,add_sub_cancel_left,sub_le_sub_iff_right]
    --> ⊢ eL a b c d ≤ ee (de (r • ↑w - y • ↑u)) ∧ ee (de (r • ↑w - y • ↑u)) ≤ eU (b + d + eps)
    refine ⟨ee_mono (by positivity) ((max_le ((h.gp k).trans q1) q0).trans ?_),eU_ge (de_pos _) fun l => le_trans (b := M+m) ?_ (by linarith [k.u (by linarith)])⟩
    --> ⊢ M - m ≤ de (r • ↑w - y • ↑u)
    · rw [hq,de_eq]; /-> ⊢ √((r - y) ^ 2 + eps ^ 2) ≤ √((r - y) ^ 2 + eps ^ 2 + 2 * r * y * (1 - dt u w)) -/ exact Real.sqrt_le_sqrt (by linear_combination 2*r*y*(dt_m u w).2)
    --> l : b + d + eps < big  ⊢ de (r • ↑w - y • ↑u) ≤ M + m
    · rw [hp,de_eq]; /-> ⊢ √((r - y) ^ 2 + eps ^ 2 + 2 * r * y * (1 - dt u w)) ≤ √((r + y) ^ 2 + eps ^ 2) -/ exact Real.sqrt_le_sqrt (by linear_combination 2*r*y*(dt_m u w).1)
  --> B : St (fun w => ve mu (r • ↑w - y • ↑u) - 1 / de (r • ↑w - y • ↑u)) (eL a b c d - mu) (eU (b + d + eps) - mu) ((eU (b + d + eps) - mu - (eL a b c d - mu)) / 2)
  exact (A.add B zero_le_one).cg (fun _ => by ring) (by ring) (by ring) (by ring)
lemma exdir (x : Space) : ∃ u : S2, ‖x‖•u.1 = x := by
  by_cases h : x = 0
  · exact ⟨Classical.arbitrary _,by simp [h]⟩
  · exact ⟨⟨‖x‖⁻¹•x,by simp [norm_smul,h]⟩,by simp [h]⟩
def dir (x) := (exdir x).choose
lemma dir_e (x) : ‖x‖•(dir x).1 = x := (exdir x).choose_spec
lemma ip3 (x y : Space) : inner ℝ x y = x 0*y 0+x 1*y 1+x 2*y 2 := by simp [PiLp.inner_apply,Fin.sum_univ_three,mul_comm]
lemma psn (A) : ‖ps A‖ = RA A := by rw [← Real.sqrt_sq (norm_nonneg _),nsq]; /-> ⊢ √((ps A).ofLp 0 ^ 2 + (ps A).ofLp 1 ^ 2 + (ps A).ofLp 2 ^ 2) = RA A -/ simp [ps,RA]
lemma inA (A) : In (RA A) (RA A) ‖ps A‖ := by
  have : 0 < ny A^2+nz A^2 ∧ ny A^2+nz A^2 < big^2 := by unfold ny nz big; /-> ⊢ 0 < (if A = 2 then 2.04 else if A = 3 then -2.04 else 0) ^ 2 + (if A = 0 then -0.792 else if A = 1 then 2.772 else if A = 4 then -3.186 else -1.971) ^ 2 ∧ (if A = 2 then 2.04 else if A = 3 then -2.04 else 0) ^ 2 + (if A = 0 then -0.792 else if A = 1 then 2.772 else if A = 4 then -3.186 else -1.971) ^ 2 < 1000000 ^ 2 -/ split_ifs <;> norm_num
  exact ⟨Real.sqrt_nonneg _,Real.sqrt_pos.2 this.1,(Real.sqrt_lt' (by norm_num [big])).2 this.2,(psn A).ge,fun _ => (psn A).le⟩
lemma dtA (A w) : RA A*dt (dir (ps A)) w = ny A*w.1 1+nz A*w.1 2 := by rw [dt,← real_inner_smul_left,← psn,dir_e,ip3]; /-> ⊢ (ps A).ofLp 0 * (↑w).ofLp 0 + (ps A).ofLp 1 * (↑w).ofLp 1 + (ps A).ofLp 2 * (↑w).ofLp 2 = … -/ simp [ps]
lemma Zp (A) : 0 ≤ Z A := by unfold Z; split_ifs <;> norm_num
lemma stV {i r} (h : In (R i) (R (i+1)) r) (hb : R (i+1) < big) : St (fun w => Vn (ve mu) (r•w.1)) (VL i) (VU i) (VS i) := by
  have H (A) := stv h hb (inA A) (dir (ps A)) (da i A*RA A) (abs_nonneg _)
  --> H : ∀ (A : ℕ), St (fun w => ve mu (r • ↑w - ‖ps A‖ • ↑(dir (ps A))) - da i A * RA A * dt (dir (ps A)) w) (mL (R i) (R (i + 1)) (RA A) (RA A)) (mU (R i) (R (i + 1)) (RA A) (RA A)) (sd (R i) (R (i + 1)) (RA A) (RA A) (da i A * RA A) 0)
  simp only [dir_e,mul_assoc,dtA] at H
  --> H : ∀ (A : ℕ), St (fun w => ve mu (r • ↑w - ps A) - da i A * (ny A * (↑w).ofLp 1 + nz A * (↑w).ofLp 2)) … … …
  refine ((H 0).add ((H 1).add ((H 2).add ((H 3).add (H 4) (Zp 3)) (Zp 2)) (Zp 1)) (Zp 0)).cg (fun w => ?_) ?_ ?_ ?_
  --> w : ↑S2  ⊢ (long)
  · simp [Vn,sum_range_succ,Z,da,ny,nz]; ring
  --> ⊢ VL i = Z 0 * mL (R i) (R (i + 1)) (RA 0) (RA 0) + (Z 1 * mL (R i) (R (i + 1)) (RA 1) (RA 1) + (Z 2 * mL (R i) (R (i + 1)) (RA 2) (RA 2) + (Z 3 * mL (R i) (R (i + 1)) (RA 3) (RA 3) + mL (R i) (R (i + 1)) (RA 4) (RA 4))))
  all_goals simp [VL,VU,VS,sum_range_succ,Z]; ring
end
end
section
open MeasureTheory Numerics Finset
noncomputable section
lemma eta_pos : 0 < eta := by norm_num [eta]
def pr (f : ℝ → ℝ) (t : ℝ) := ∫ x in 0..t, f x
lemma pr_d {f} (h : Sm f) (t) : HasDerivAt (pr f) (f t) t := (h.continuous.integral_hasStrictDerivAt 0 t).hasDerivAt
lemma pr_s {f} (h : Sm f) : Sm (pr f) := contDiff_infty_iff_deriv.2 ⟨fun t => (pr_d h t).differentiableAt,by rwa [funext fun t => (pr_d h t).deriv]⟩
lemma pr_z {f : ℝ → ℝ} (h : ∀ t ≤ 0, f t = 0) (t) (k : t ≤ 0) : pr f t = 0 := by
  rw [pr,intervalIntegral.integral_congr (g := fun _ => 0) fun x l => h x (l.2.trans (max_le le_rfl k))]; /-> ⊢ ∫ (x : ℝ) in 0..t, 0 = 0 -/ simp
def u2 (t : ℝ) := Real.smoothTransition (t/eta)
lemma u2s : Sm u2 := Real.smoothTransition.contDiff.comp (by fun_prop)
lemma u2z (t) (h : t ≤ 0) : u2 t = 0 := Real.smoothTransition.zero_of_nonpos (div_nonpos_of_nonpos_of_nonneg h eta_pos.le)
lemma u2o {t} (h : eta ≤ t) : u2 t = 1 := Real.smoothTransition.one_of_one_le ((one_le_div eta_pos).2 h)
lemma u2b (t) : 0 ≤ u2 t ∧ u2 t ≤ 1 := ⟨Real.smoothTransition.nonneg _,Real.smoothTransition.le_one _⟩
def Nr (x m r : ℝ) := |x-m| ≤ r
section
variable {x y a b r s : ℝ}
lemma Nr.c (x) : Nr x x 0 := by simp [Nr]
lemma Nr.cg (h : Nr x a r) (e : y-b = x-a) (k : r ≤ s) : Nr y b s := by rw [Nr,e]; /-> ⊢ |x - a| ≤ s -/ exact le_trans h k
lemma Nr.add (h : Nr x a r) (k : Nr y b s) : Nr (x+y) (a+b) (r+s) := by rw [Nr,add_sub_add_comm]; exact (abs_add_le _ _).trans (add_le_add h k)
lemma Nr.cm (h : Nr x a r) (c) : Nr (c*x) (c*a) (|c| *r) := by rw [Nr,← mul_sub,abs_mul]; gcongr; exact h
lemma Nr.ab (h : Nr x a r) : |x| ≤ |a|+r := by unfold Nr at h; linarith [abs_sub_abs_le_abs_sub x a]
lemma Nr.sq (h : Nr x a r) : x^2 ≤ (|a|+r)^2 := by rw [← sq_abs]; gcongr; exact h.ab
lemma Nr.mul (h : Nr x a r) (k : Nr y b s) : Nr (x*y) (a*b) (mr a r b s) := ((k.cm a).add (h.cm y)).cg (by ring) (by
  have := (abs_nonneg _).trans h; unfold mr; linear_combination r*k.ab)
lemma Nr.iv (h : a ≤ x) (k : x ≤ b) : Nr x ((b+a)/2) ((b-a)/2) := abs_le.2 ⟨by linarith,by linarith⟩
lemma Nr.sum {S : Finset ℕ} {x a r : ℕ → ℝ} (h : ∀ i, Nr (x i) (a i) (r i)) : Nr (∑ i ∈ S, x i) (∑ i ∈ S, a i) (∑ i ∈ S, r i) := by
  rw [Nr,← sum_sub_distrib]; /-> ⊢ |∑ x_1 ∈ S, (x x_1 - a x_1)| ≤ ∑ i ∈ S, r i -/ exact (abs_sum_le_sum_abs _ _).trans (sum_le_sum fun i _ => h i)
lemma Nr.mv {f g : ℝ → ℝ} (d : ∀ t, HasDerivAt f (g t) t) (B : ∀ t ∈ Set.Icc a b, |g t| ≤ s) (h : Nr (f ((b+a)/2)) y r) (x) (k : x ∈ Set.Icc a b) : Nr (f x) y (r+s*((b-a)/2)) := by
  have m : Nr _ _ _ := (convex_Icc a b).norm_image_sub_le_of_norm_hasDerivWithin_le (fun t _ => (d t).hasDerivWithinAt) B (x := (b+a)/2) (by constructor <;> linarith [k.1,k.2]) k
  --> m : Nr (f x) (f ((b + a) / 2)) (s * ‖x - (b + a) / 2‖)
  have := (abs_nonneg _).trans (B x k)
  --> this : 0 ≤ s
  exact (h.add m).cg (by ring) (by gcongr; /-> ⊢ ‖x - (b + a) / 2‖ ≤ (b - a) / 2 -/ exact Nr.iv k.1 k.2)
end
lemma mvt {f g : ℝ → ℝ} {a b c} (d : ∀ t, HasDerivAt f (g t) t) (l : a ≤ b) (B : ∀ t, a ≤ t → |g t| ≤ c) : Nr (f b) (f a) (c*(b-a)) :=
  norm_image_sub_le_of_norm_deriv_le_segment' (fun t _ => (d t).hasDerivWithinAt) (fun t h => B t h.1) b ⟨l,le_rfl⟩
lemma u1n (t) : Nr (pr u2 t) (max t 0) eta := by
  rcases le_total t 0 with h|h
  --> h : t ≤ 0
  · simp [Nr,pr_z u2z t h,h,eta_pos.le]
  --> h : 0 ≤ t
  have d (t) := (pr_d u2s t).fun_sub (hasDerivAt_id' t)
  --> d : ∀ (t : ℝ), HasDerivAt (fun i => pr u2 i - i) (u2 t - 1) t
  have a (t) (h : 0 ≤ t) := mvt (c := 1) d h fun t _ => abs_le.2 (by constructor <;> linarith [u2b t])
  --> a : ∀ (t : ℝ), 0 ≤ t → Nr (pr u2 t - t) (pr u2 0 - 0) (1 * (t - 0))
  rw [max_eq_left h]; simp only [pr_z u2z 0 le_rfl] at a
  --> a : ∀ (t : ℝ), 0 ≤ t → Nr (pr u2 t - t) (0 - 0) (1 * (t - 0))  ⊢ Nr (pr u2 t) t eta
  rcases le_total t eta with k|k
  --> k : t ≤ eta
  · exact (a t h).cg (by ring) (by linarith)
  --> k : eta ≤ t
  · exact ((a _ eta_pos.le).add (mvt (c := 0) d k fun t h => by simp [u2o h])).cg (by ring) (by linarith)
lemma u0n (t) : Nr (pr (pr u2) t) (max t 0^2/2) (eta*|t|) := by
  rcases le_total t 0 with h|h
  --> h : t ≤ 0
  · have := eta_pos; simp [Nr,pr_z (pr_z u2z) t h,h]; /-> this : 0 < eta  ⊢ 0 ≤ eta * |t| -/ positivity
  --> h : 0 ≤ t
  exact (mvt (c := eta) (fun t => (pr_d (pr_s u2s) t).fun_sub ((hasDerivAt_pow 2 t).div_const 2)) h fun t h => by simpa [Nr,h] using u1n t).cg (by simp [h,pr_z (pr_z u2z) 0]) (by simp [abs_of_nonneg h])
def f0 (p : ℕ) (s : ℝ) := base p+∑ k ∈ range NK, coef p k*pr (pr u2) (knot p k-s)
def f1 (p : ℕ) (s : ℝ) := ∑ k ∈ range NK, -coef p k*pr u2 (knot p k-s)
def f2 (p : ℕ) (s : ℝ) := ∑ k ∈ range NK, coef p k*u2 (knot p k-s)
lemma f0d (p s) : HasDerivAt (f0 p) (f1 p s) s := (HasDerivAt.fun_sum fun _ _ => (((pr_d (pr_s u2s) _).comp_const_sub _ _).const_mul _).congr_deriv (by ring)).const_add _
lemma f1d (p s) : HasDerivAt (f1 p) (f2 p s) s := HasDerivAt.fun_sum fun _ _ => (((pr_d u2s _).comp_const_sub _ _).const_mul _).congr_deriv (by ring)
lemma f2n (p i s) (h : s ∈ Set.Icc (R i^2) (R (i+1)^2)) : Nr (f2 p s) (F2 p i) (G2 p i) := Nr.sum fun k => (Nr.iv
  (by unfold sL; split_ifs; exacts [(u2o (by linarith [h.2])).ge,(u2b _).1]) (by unfold sU; split_ifs; exacts [(u2z _ (by linarith [h.1])).le,(u2b _).2])).cm _
lemma f1n (p i) : ∀ s ∈ Set.Icc (R i^2) (R (i+1)^2), Nr (f1 p s) (F1 p i) (G1 p i) :=
  Nr.mv (f1d p) (fun t h => (f2n p i t h).ab) (Nr.sum fun k => ((u1n _).cm _).cg rfl (by rw [abs_neg]))
lemma f0n (p i) : ∀ s ∈ Set.Icc (R i^2) (R (i+1)^2), Nr (f0 p s) (F0 p i) (G0 p i) :=
  Nr.mv (f0d p) (fun t h => (f1n p i t h).ab) (((Nr.c (base p)).add (Nr.sum fun k => (u0n _).cm _)).cg rfl (zero_add _).le)
def ch (p : ℕ) (x : Space) := f0 p (‖x‖^2)
lemma sn : Sm fun x : Space => ‖x‖^2 := contDiff_norm_sq ℝ
lemma ch_s (p) : Sm (ch p) := contDiff_const.add (ContDiff.sum fun _ _ => contDiff_const.mul ((pr_s (pr_s u2s)).comp (contDiff_const.sub sn)))
lemma Dn (v x : Space) : D v (fun x => ‖x‖^2) x = 2*inner ℝ v x := by simp [D,fderiv_norm_sq_apply,real_inner_comm]
lemma si (k : Space) : Sm fun x => inner ℝ k x := contDiff_const.inner ℝ contDiff_id
lemma Di (k v x : Space) : D v (fun x => inner ℝ k x) x = inner ℝ k v := congrArg (· v) (innerSL ℝ k).fderiv
lemma ch_d (p v) : D v (ch p) = fun x => f1 p (‖x‖^2)*(2*inner ℝ v x) := by funext x; unfold ch; /-> x : Space  ⊢ D v (fun x => f0 p (‖x‖ ^ 2)) x = f1 p (‖x‖ ^ 2) * (2 * inner ℝ v x) -/ rw [D_ch sn (f0d _ _),Dn]
lemma ch_g (p x) : gsq (ch p) x = 4*‖x‖^2*f1 p (‖x‖^2)^2 := by simp [gsq,ch_d,Fin.sum_univ_three,ip3,e3,nsq]; /-> ⊢ (f1 p (x.ofLp 0 ^ 2 + x.ofLp 1 ^ 2 + x.ofLp 2 ^ 2) * (2 * x.ofLp 0)) ^ 2 + (f1 p (x.ofLp 0 ^ 2 + x.ofLp 1 ^ 2 + x.ofLp 2 ^ 2) * (2 * x.ofLp 1)) ^ 2 + (f1 p (x.ofLp 0 ^ 2 + x.ofLp 1 ^ 2 + x.ofLp 2 ^ 2) * (2 * x.ofLp 2)) ^ 2 = 4 * (x.ofLp 0 ^ 2 + x.ofLp 1 ^ 2 + x.ofLp 2 ^ 2) * f1 p (x.ofLp 0 ^ 2 + x.ofLp 1 ^ 2 + x.ofLp 2 ^ 2) ^ 2 -/ ring
def lpl (p : ℕ) (s : ℝ) := -3*f1 p s+ -2*(s*f2 p s)
lemma ch_t (p x) : tau (ch p) x = lpl p (‖x‖^2) := by
  have s : Sm fun x : Space => f1 p (‖x‖^2) := ContDiff.sum fun _ _ => contDiff_const.mul ((pr_s u2s).comp (contDiff_const.sub sn))
  simp only [tau,ch_d,D_mul s (contDiff_const.mul (si _)),D_cmul (si _),Di,D_ch sn (f1d _ _),Dn,ip3 _ (e3 _)]
  --> ⊢ -1 / 2 * ∑ x_1, (f2 p (‖x‖ ^ 2) * (2 * inner ℝ (e3 x_1) x) * (2 * inner ℝ (e3 x_1) x) + f1 p (‖x‖ ^ 2) * (2 * ((e3 x_1).ofLp 0 * (e3 x_1).ofLp 0 + (e3 x_1).ofLp 1 * (e3 x_1).ofLp 1 + (e3 x_1).ofLp 2 * (e3 x_1).ofLp 2))) = lpl p (‖x‖ ^ 2)
  simp [lpl,Fin.sum_univ_three,ip3,e3,nsq]; ring
lemma gn {p i s} (h : s ∈ Set.Icc (R i^2) (R (i+1)^2)) : 4*s*f1 p s^2 ≤ GG p i := mul_le_mul (by linarith [h.2]) (f1n p i s h).sq (sq_nonneg _) (by positivity)
section
variable (H : Facts)
include H
lemma idx_lt (x) : idx x < nc := by have := H.1.1; have := idr_le ‖x‖; unfold idx; /-> this✝ : 0 < nc;  this : idr ‖x‖ ≤ nc - 1  ⊢ idr ‖x‖ < nc -/ omega
lemma Rp {i} (h : i < nc) : 0 ≤ R i ∧ R i < R (i+1) ∧ R i < big := H.1.2.2.2 i h
lemma Rm {i j} (h : i ≤ j) (k : j ≤ nc) : R i ≤ R j := by
  induction h with
  --> k : i ≤ nc  ⊢ R i ≤ R i
  | refl => rfl
  --> a✝ : i.le m✝;  ih : m✝ ≤ nc → R i ≤ R m✝;  k : m✝.succ ≤ nc  ⊢ R i ≤ R m✝.succ
  | step _ ih => exact (ih (by omega)).trans (Rp H k).2.1.le
lemma inI (x) : In (R (idx x)) (R (idx x+1)) ‖x‖ := by
  have l := idx_lt H x
  --> l : idx x < nc
  obtain ⟨a,b,c⟩ := Rp H l
  --> a : 0 ≤ R (idx x);  b : R (idx x) < R (idx x + 1);  c : R (idx x) < big
  refine ⟨a,a.trans_lt b,c,Nat.findGreatest_spec (P := fun i => R i ≤ ‖x‖) (Nat.zero_le _) (by simp [H.1.2.1]),fun h => le_of_not_ge (Nat.findGreatest_is_greatest (P := fun i => R i ≤ ‖x‖) (n := nc-1) (Nat.lt_succ_self (idx x)) ?_)⟩
  --> h : R (idx x + 1) < big  ⊢ idx x + 1 ≤ nc - 1
  have : idx x+1 ≠ nc := fun e => h.ne (e ▸ H.1.2.2.1)
  omega
lemma far {p r} (h : p < NP+1) (k : R (top p) ≤ r) : f0 p (r^2) = base p ∧ f1 p (r^2) = 0 ∧ f2 p (r^2) = 0 := by
  obtain ⟨a,b⟩ := H.2.1 p h
  --> a : top p < nc;  b : ∀ k < NK, knot p k ≤ R (top p) ^ 2
  have c (j) (l : j ∈ range NK) : knot p j-r^2 ≤ 0 := sub_nonpos.2 ((b j (mem_range.1 l)).trans (pow_le_pow_left₀ (Rp H a).1 k 2))
  exact ⟨add_eq_left.2 (sum_eq_zero fun j l => by simp [pr_z (pr_z u2z) _ (c j l)]),sum_eq_zero fun j l => by simp [pr_z u2z _ (c j l)],sum_eq_zero fun j l => by simp [u2z _ (c j l)]⟩
lemma chb {p} (h : p < NP+1) (x) : Nr (ch p x) (F0 p (idx x)) (G0 p (idx x)) ∧ gsq (ch p) x ≤ GG p (idx x) := by
  have I := inI H x
  --> I : In (R (idx x)) (R (idx x + 1)) ‖x‖
  have m (r) (a : R (idx x) ≤ r) (b : r ≤ R (idx x+1)) : r^2 ∈ Set.Icc (R (idx x)^2) (R (idx x+1)^2) := ⟨pow_le_pow_left₀ I.p a 2,pow_le_pow_left₀ (I.p.trans a) b 2⟩
  rw [ch_g,ch]
  --> ⊢ Nr (f0 p (‖x‖ ^ 2)) (F0 p (idx x)) (G0 p (idx x)) ∧ 4 * ‖x‖ ^ 2 * f1 p (‖x‖ ^ 2) ^ 2 ≤ GG p (idx x)
  by_cases! l : ‖x‖ ≤ R (idx x+1)
  --> l : ‖x‖ ≤ R (idx x + 1)
  · exact ⟨f0n _ _ _ (m _ I.l l),gn (m _ I.l l)⟩
  --> l : R (idx x + 1) < ‖x‖
  have b := not_lt.1 (mt I.u l.not_ge)
  --> b : big ≤ R (idx x + 1)
  have c := (Rp H (H.2.1 p h).1).2.2.le.trans b
  --> c : R (top p) ≤ R (idx x + 1)
  obtain ⟨u,v,_⟩ := far H h (c.trans l.le)
  --> u : f0 p (‖x‖ ^ 2) = base p;  v : f1 p (‖x‖ ^ 2) = 0;  right✝ : f2 p (‖x‖ ^ 2) = 0
  rw [u,v,← (far H h c).1]
  --> ⊢ Nr (f0 p (R (idx x + 1) ^ 2)) (F0 p (idx x)) (G0 p (idx x)) ∧ 4 * ‖x‖ ^ 2 * 0 ^ 2 ≤ GG p (idx x)
  exact ⟨f0n _ _ _ (m _ (I.g.le.trans b) le_rfl),by rw [sq 0,mul_zero,mul_zero,GG]; /-> ⊢ 0 ≤ 4 * R (idx x + 1) ^ 2 * (|F1 p (idx x)| + G1 p (idx x)) ^ 2 -/ positivity⟩
lemma chz {p x} (h : p < NP) (k : ch p x ≠ 0) : ‖x‖ ≤ R (top p) := le_of_not_ge fun l => k ((far H (by omega) l).1.trans (H.2.2.2.2.2.1 p h).1)
end
def pw (k : Space) (a b : ℝ) (x : Space) := a*Real.cos (inner ℝ k x)+b*Real.sin (inner ℝ k x)
lemma pw_s (k a b) : Sm (pw k a b) := (contDiff_const.mul (si k).cos).add (contDiff_const.mul (si k).sin)
@[fun_prop] lemma pw_c (k a b) : Continuous (pw k a b) := (pw_s k a b).continuous
lemma pw_d (k a b j x) : D (e3 j) (pw k a b) x = k j*pw k b (-a) x := by
  unfold pw; rw [D_ch (si k) (((Real.hasDerivAt_cos _).const_mul a).fun_add ((Real.hasDerivAt_sin _).const_mul b)),Di]; simp [e3,EuclideanSpace.inner_single_right]; /-> ⊢ (-(a * Real.sin (inner ℝ k x)) + b * Real.cos (inner ℝ k x)) * k.ofLp j = k.ofLp j * (b * Real.cos (inner ℝ k x) + -(a * Real.sin (inner ℝ k x))) -/ ring
lemma pw_t {c} (h : Sm c) (k a b x) : tau (fun x => pw k a b x*c x) x = pw k a b x*(tau c x+‖k‖^2/2*c x)-pw k b (-a) x*∑ j, k j*D (e3 j) c x := by
  have e (j) : D (e3 j) (fun x => pw k a b x*c x) = fun x => k j*(pw k b (-a) x*c x)+pw k a b x*D (e3 j) c x := by funext x; rw [D_mul (pw_s _ _ _) h,pw_d]; /-> ⊢ k.ofLp j * pw k b (-a) x * c x + pw k a b x * D (e3 j) c x = … -/ ring
  simp only [tau,e,D_add (contDiff_const.mul ((pw_s _ _ _).mul h)) ((pw_s _ _ _).mul (smD h _)),D_cmul ((pw_s _ _ _).mul h),D_mul (pw_s _ _ _) h,D_mul (pw_s _ _ _) (smD h _),pw_d,Fin.sum_univ_three,nsq]
  simp only [pw]; ring
def kv (L : ℝ) (a : ℕ) : Space := WithLp.toLp 2 fun j => Real.pi/L*wv a j
def cube (L : ℝ) : Set Space := {x | ∀ j, x j ∈ Set.Ioc (-L) L}
lemma orth1 {L : ℝ} (h : 0 < L) (n : ℤ) : ∫ t in Set.Ioc (-L) L, Complex.exp ((Real.pi/L*n*t:ℝ)*Complex.I) = if n=0 then 2*(L:ℂ) else 0 := by
  rw [← intervalIntegral.integral_of_le (by linarith)]
  --> ⊢ ∫ (x : ℝ) in -L..L, Complex.exp (↑(Real.pi / L * ↑n * x) * Complex.I) = if n = 0 then 2 * ↑L else 0
  have : (L:ℂ) ≠ 0 := by simpa using h.ne'
  split_ifs with e
  --> e : n = 0  ⊢ ∫ (x : ℝ) in -L..L, Complex.exp (↑(Real.pi / L * ↑n * x) * Complex.I) = 2 * ↑L
  · simp [e]; /-> ⊢ ↑L + ↑L = 2 * ↑L -/ ring
  --> e : ¬n = 0  ⊢ ∫ (x : ℝ) in -L..L, Complex.exp (↑(Real.pi / L * ↑n * x) * Complex.I) = 0
  push_cast; simp only [mul_right_comm _ _ Complex.I]
  --> ⊢ ∫ (x : ℝ) in -L..L, Complex.exp (↑Real.pi / ↑L * Complex.I * ↑n * ↑x) = 0
  rw [integral_exp_mul_complex (by simp [e,this]),div_eq_zero_iff,sub_eq_zero,Complex.exp_eq_exp_iff_exists_int]; /-> ⊢ (∃ n_1, ↑Real.pi / ↑L * Complex.I * ↑n * ↑L = ↑Real.pi / ↑L * Complex.I * ↑n * ↑(-L) + ↑n_1 * (2 * ↑Real.pi * Complex.I)) ∨ ↑Real.pi / ↑L * Complex.I * ↑n = 0 -/ exact .inl ⟨n,by push_cast; field_simp; /-> ⊢ 1 = -1 + 2 -/ ring⟩
lemma orth (H : Facts) {L} (h : 0 < L) {a b} (ha : a < NW) (hb : b < NW) (u v) : HI (volume.restrict (cube L)) (pw (kv L a-kv L b) u v) (if a=b then (2*L)^3*u else 0) := by
  let n (j : Fin 3) : ℤ := wave a j-wave b j
  let f (j) (t : ℝ) := Complex.exp ((Real.pi/L*n j*t:ℝ)*Complex.I)
  have m := (EuclideanSpace.volume_preserving_symm_measurableEquiv_toLp (Fin 3)).restrict_preimage (.univ_pi fun _ => measurableSet_Ioc (a := -L) (b := L))
  --> m : MeasurePreserving (⇑(MeasurableEquiv.toLp 2 (Fin 3 → ℝ)).symm) (volume.restrict (⇑(MeasurableEquiv.toLp 2 (Fin 3 → ℝ)).symm ⁻¹' Set.univ.pi fun x => Set.Ioc (-L) L)) (volume.restrict (Set.univ.pi fun x => Set.Ioc (-L) L))
  rw [show _ ⁻¹' _ = cube L by ext x; exact Set.mem_univ_pi,volume_pi,Measure.restrict_pi_pi] at m
  --> m : MeasurePreserving … (volume.restrict (cube L)) (Measure.pi fun i => volume.restrict (Set.Ioc (-L) L))
  have I : Integrable (fun x : Space => (⟨u,-v⟩:ℂ)*∏ j, f j (x j)) (volume.restrict (cube L)) := (m.integrable_comp_of_integrable (Integrable.fintype_prod (f := f) fun j => Continuous.integrableOn_Ioc (by fun_prop))).const_mul _
  have e : ∫ x in cube L, ∏ j, f j (x j) = _ := (m.integral_comp' fun x => ∏ j, f j (x j)).trans (integral_fintype_prod_eq_prod f)
  --> e : ∫ (x : Space) in cube L, ∏ j, f j (x.ofLp j) = ∏ i, ∫ (x : ℝ) in Set.Ioc (-L) L, f i x
  refine HI.cg ⟨I.re,integral_re I⟩ (fun x => ?_) ?_
  --> x : Space  ⊢ pw (kv L a - kv L b) u v x = RCLike.re ({ re := u, im := -v } * ∏ j, f j (x.ofLp j))
  · simp only [f,← Complex.exp_sum,← sum_mul,← Complex.ofReal_sum,RCLike.re_to_complex,Complex.mul_re,Complex.exp_ofReal_mul_I_re,Complex.exp_ofReal_mul_I_im]
    --> ⊢ pw (kv L a - kv L b) u v x = u * Real.cos (∑ i, Real.pi / L * ↑(n i) * x.ofLp i) - -v * Real.sin (∑ i, Real.pi / L * ↑(n i) * x.ofLp i)
    rw [show ∑ j, Real.pi/L*n j*x j = inner ℝ (kv L a-kv L b) x by simp [ip3,Fin.sum_univ_three,kv,n,wv]; ring,pw]; /-> ⊢ u * Real.cos (inner ℝ (kv L a - kv L b) x) + v * Real.sin (inner ℝ (kv L a - kv L b) x) = u * Real.cos (inner ℝ (kv L a - kv L b) x) - -v * Real.sin (inner ℝ (kv L a - kv L b) x) -/ ring
  --> ⊢ … = RCLike.re (∫ (x : Space) in cube L, { re := u, im := -v } * ∏ j, f j (x.ofLp j))
  rw [integral_const_mul,e]; simp only [f,orth1 h]
  --> ⊢ … = RCLike.re ({ re := u, im := -v } * ∏ x, if n x = 0 then 2 * ↑L else 0)
  by_cases k : a=b
  --> k : a = b
  · simp [n,k,pow_succ]; /-> ⊢ 2 * L * (2 * L) * (2 * L) * u = u * (2 * L * (2 * L) * (2 * L)) -/ ring
  --> k : ¬a = b
  have : n 0 ≠ 0 ∨ n 1 ≠ 0 ∨ n 2 ≠ 0 := by have := H.2.2.2.1 a ha b; have := H.2.2.2.1 b hb a; simp [n]; /-> this✝ : b < a → wave a 0 ≠ wave b 0 ∨ wave a 1 ≠ wave b 1 ∨ wave a 2 ≠ wave b 2;  this : a < b → wave b 0 ≠ wave a 0 ∨ wave b 1 ≠ wave a 1 ∨ wave b 2 ≠ wave a 2  ⊢ ¬↑(wave a 0) - ↑(wave b 0) = 0 ∨ ¬↑(wave a 1) - ↑(wave b 1) = 0 ∨ ¬↑(wave a 2) - ↑(wave b 2) = 0 -/ omega
  rcases this with l|l|l <;> simp [Fin.prod_univ_three,k,l]
lemma bessel (H : Facts) {L} (h : 0 < L) {g : Space → ℝ} (c : Continuous g) (s : CS g) (z : ∀ x ∉ cube L, g x = 0) :
    ∑ a ∈ range NW, ((∫ x, pw (kv L a) 1 0 x*g x)^2+(∫ x, pw (kv L a) 0 1 x*g x)^2) ≤ (2*L)^3*∫ x, g x^2 := by
  have I (f : Space → ℝ) (k : Continuous f) : HI (volume.restrict (cube L)) (fun x => f x*g x) (∫ x, f x*g x) :=
    ⟨Integrable.restrict (by intg),setIntegral_eq_integral_of_forall_compl_eq_zero fun x k => by simp [z x k]⟩
  let A (a) := ∫ x, pw (kv L a) 1 0 x*g x
  let B (a) := ∫ x, pw (kv L a) 0 1 x*g x
  have U : HI _ (fun x => (∑ a ∈ range NW, pw (kv L a) (A a) (B a) x)*g x) (∑ a ∈ range NW, (A a*A a+B a*B a)) :=
    (HI.sum (range NW) fun a _ => ((I _ (pw_c (kv L a) 1 0)).mul (A a)).add ((I _ (pw_c (kv L a) 0 1)).mul (B a))).cg (fun x => by rw [sum_mul]; exact sum_congr rfl fun _ _ => by simp only [pw]; ring) rfl
  --> U : HI (volume.restrict (cube L)) (fun x => (∑ a ∈ range NW, pw (kv L a) (A a) (B a) x) * g x) (∑ a ∈ range NW, (A a * A a + B a * B a))
  have V : HI _ (fun x => (∑ a ∈ range NW, pw (kv L a) (A a) (B a) x)^2+(∑ a ∈ range NW, pw (kv L a) (B a) (-A a) x)^2) ((2*L)^3*∑ a ∈ range NW, (A a*A a+B a*B a)) :=
    (HI.sum (range NW) fun a i => HI.sum (range NW) fun b j => orth H h (mem_range.1 i) (mem_range.1 j) (A a*A b+B a*B b) (B a*A b-A a*B b)).cg
      (fun x => by simp only [sq,sum_mul_sum,← sum_add_distrib]; /-> x : Space  ⊢ ∑ x_1 ∈ range NW, ∑ x_2 ∈ range NW, (pw (kv L x_1) (A x_1) (B x_1) x * pw (kv L x_2) (A x_2) (B x_2) x + pw (kv L x_1) (B x_1) (-A x_1) x * pw (kv L x_2) (B x_2) (-A x_2) x) = ∑ i ∈ range NW, ∑ i_1 ∈ range NW, pw (kv L i - kv L i_1) (A i * A i_1 + B i * B i_1) (B i * A i_1 - A i * B i_1) x -/ exact sum_congr rfl fun _ _ => sum_congr rfl fun _ _ => by simp only [pw,inner_sub_left,Real.cos_sub,Real.sin_sub]; /-> x✝³ : ℕ;  x✝² : x✝³ ∈ range NW;  x✝¹ : ℕ;  x✝ : x✝¹ ∈ range NW  ⊢ (long) -/ ring)
      (by rw [mul_sum]; /-> ⊢ ∑ i ∈ range NW, (2 * L) ^ 3 * (A i * A i + B i * B i) = ∑ i ∈ range NW, ∑ i_1 ∈ range NW, if i = i_1 then (2 * L) ^ 3 * (A i * A i_1 + B i * B i_1) else 0 -/ exact sum_congr rfl fun a i => by rw [sum_ite_eq,if_pos i])
  --> V : HI (volume.restrict (cube L)) (fun x => (∑ a ∈ range NW, pw (kv L a) (A a) (B a) x) ^ 2 + (∑ a ∈ range NW, pw (kv L a) (B a) (-A a) x) ^ 2) ((2 * L) ^ 3 * ∑ a ∈ range NW, (A a * A a + B a * B a))
  have p : 0 < (2*L)^3 := by positivity
  generalize (2*L)^3 = v at *
  --> v : ℝ;  V : HI (volume.restrict (cube L)) … (v * …);  p : 0 < v  ⊢ … ≤ v * ∫ (x : Space), g x ^ 2
  have := (U.mul (2*v)).le (V.add ((I g c).mul (v^2))) fun x => by linarith [sq_nonneg ((∑ a ∈ range NW, pw (kv L a) (A a) (B a) x)-v*g x),sq_nonneg (∑ a ∈ range NW, pw (kv L a) (B a) (-A a) x)]
  --> this : 2 * v * ∑ a ∈ range NW, (A a * A a + B a * B a) ≤ v * ∑ a ∈ range NW, (A a * A a + B a * B a) + v ^ 2 * ∫ (x : Space), g x * g x
  simp only [sq]; simp only [A,B] at this; /-> ⊢ ∑ x ∈ range NW, (((∫ (x_1 : Space), pw (kv L x) 1 0 x_1 * g x_1) * ∫ (x_1 : Space), pw (kv L x) 1 0 x_1 * g x_1) + (∫ (x_1 : Space), pw (kv L x) 0 1 x_1 * g x_1) * ∫ (x_1 : Space), pw (kv L x) 0 1 x_1 * g x_1) ≤ v * ∫ (x : Space), g x * g x -/ exact le_of_mul_le_mul_left (by linarith) p
def nz0 (p : ℕ) := √(1/(2*box p)^3)
def orb (p : ℕ) (i : ℕ × Bool) : Space → ℝ := fun x => pw (kv (box p) i.1) (if i.2 then nz0 p else 0) (if i.2 then 0 else nz0 p) x*ch p x
def en (p : ℕ) (c l g t a b : ℝ) := c*(l+c*(kap p+a))/9+t*((l+c*(kap p+b))^2+c^2*kap2 p+2*kap p/3*g)
lemma orbs (H : Facts) {p} (h : 0 < box p) (x) (t a b : ℝ) : ∑ i ∈ range NW ×ˢ univ, (orb p i x*(tau (orb p i) x+a*orb p i x)/9+t*(tau (orb p i) x+b*orb p i x)^2) = rho p*en p (ch p x) (tau (ch p) x) (gsq (ch p) x) t a b := by
  unfold orb; simp only [pw_t (ch_s p),sum_product]
  generalize ch p x = c; generalize tau (ch p) x = l
  --> c l : ℝ  ⊢ (long)
  have z : nz0 p^2 = 1/(2*box p)^3 := Real.sq_sqrt (by positivity)
  rw [sum_congr rfl (g := fun i => nz0 p^2*((c*(l+a*c)/9+t*(l+b*c)^2)+(c^2/18+t*c*(l+b*c))*(Real.pi/box p)^2*(∑ j : Fin 3, wv i j*wv i j)+t*c^2/4*(Real.pi/box p)^4*wn i^2+∑ j : Fin 3, ∑ k : Fin 3, t*(Real.pi/box p)^2*D (e3 j) (ch p) x*D (e3 k) (ch p) x*(wv i j*wv i k)))]
  --> ⊢ ∑ i ∈ range NW, nz0 p ^ 2 * (c * (l + a * c) / 9 + t * (l + b * c) ^ 2 + (c ^ 2 / 18 + t * c * (l + b * c)) * (Real.pi / Numerics.box p) ^ 2 * ∑ j, wv i ↑j * wv i ↑j + t * c ^ 2 / 4 * (Real.pi / Numerics.box p) ^ 4 * wn i ^ 2 + ∑ j, ∑ k, t * (Real.pi / Numerics.box p) ^ 2 * D (e3 j) (ch p) x * D (e3 k) (ch p) x * (wv i ↑j * wv i ↑k)) = rho p * en p c l (gsq (ch p) x) t a b
  · have e (j k : Fin 3) := H.2.2.2.2.1 j j.2 k k.2
    --> e : ∀ (j k : Fin 3), ∑ a ∈ range NW, wv a ↑j * wv a ↑k = if ↑j = ↑k then m2 else 0
    have := H.2.2.1.1
    --> this : 0 < NW
    simp only [← mul_sum,sum_add_distrib,sum_comm (s := range NW),e,z]
    --> ⊢ 1 / (2 * Numerics.box p) ^ 3 * ((∑ x ∈ range NW, c * (l + a * c) / 9 + t * ∑ i ∈ range NW, (l + b * c) ^ 2 + … * ∑ x, if True then m2 else 0) + … * ∑ i ∈ range NW, wn i ^ 2 + ∑ x_1, ∑ x_2, t * (Real.pi / Numerics.box p) ^ 2 * D (e3 x_1) (ch p) x * D (e3 x_2) (ch p) x * if ↑x_1 = ↑x_2 then m2 else 0) = …
    rw [← m4]; simp [Fin.sum_univ_three,en,rho,kap,kap2,gsq]; field_simp; ring
  intro i _
  --> i : ℕ;  a✝ : i ∈ range NW  ⊢ (long)
  conv_rhs => rw [← mul_one (nz0 p^2),← Real.sin_sq_add_cos_sq (inner ℝ (kv (box p) i) x)]
  simp only [pw,nsq,Fintype.sum_bool]; generalize inner ℝ (kv (box p) i) x = w
  --> w : ℝ  ⊢ (long)
  simp [-Real.sin_sq_add_cos_sq,kv,wn,Fin.sum_univ_three,sum_range_succ]; ring
lemma cellb (H : Facts) {p i r} (y : Space) (I : In (R i) (R (i+1)) r) (hb : R (i+1) < big) (b c : ℝ) {t} (t0 : 0 ≤ t) {e} (he : e ≤ |r-‖y‖|) :
    av (fun w => en p (f0 p (r^2)) (lpl p (r^2)) (4*r^2*f1 p (r^2)^2) t (b+9*ve mu (r•w.1-y)-Vn (ve mu) (r•w.1)) (bb p 0 i+8*ve mu (r•w.1-y)-Vn (ve mu) (r•w.1)+c)) ≤ cell p (idx y) i b c t (SQ (idx y) i e) := by
  have J : St (fun w => ve mu (r•w.1-y)) (JL (idx y) i) (JU (idx y) i) (JS (idx y) i e) := (stv I hb (inI H y) (dir y) 0 he).cg (by simp [dir_e]) rfl rfl rfl
  have V := stV I hb
  --> V : St (fun w => Vn (ve mu) (r • ↑w)) (VL i) (VU i) (VS i)
  have m : r^2 ∈ Set.Icc (R i^2) (R (i+1)^2) := ⟨pow_le_pow_left₀ I.p I.l 2,pow_le_pow_left₀ (I.p.trans I.l) (I.u hb) 2⟩
  have X := f0n p i _ m
  --> X : Nr (f0 p (r ^ 2)) (F0 p i) (G0 p i)
  have L : Nr (lpl p (r^2)) (L0 p i) (L1 p i) := (((f1n p i _ m).cm (-3)).add (((Nr.iv m.1 m.2).mul (f2n p i _ m)).cm (-2))).cg rfl (by simp [L1,sm,sh])
  have G := gn (p := p) m
  --> G : 4 * r ^ 2 * f1 p (r ^ 2) ^ 2 ≤ GG p i
  generalize f0 p (r^2) = x at *; generalize lpl p (r^2) = l at *; generalize 4*r^2*f1 p (r^2)^2 = g at *
  --> x : ℝ;  X : Nr x (F0 p i) (G0 p i);  l : ℝ;  L : Nr l (L0 p i) (L1 p i);  g : ℝ;  G : g ≤ GG p i
  --> ⊢ (av fun w => en p x l g t … …) ≤ …
  have S := J.lin V (-8)
  --> S : (av fun w => (-8 * ve mu (r • ↑w - y) + Vn (ve mu) (r • ↑w)) ^ 2) - (av fun w => -8 * ve mu (r • ↑w - y) + Vn (ve mu) (r • ↑w)) ^ 2 ≤ (|(-8)| * JS (idx y) i e + VS i) ^ 2
  rw [av_cg (g := fun w => t*x^2*(-8*ve mu (r•w.1-y)+Vn (ve mu) (r•w.1))^2+(-2*t*x*(l+x*(kap p+bb p 0 i+c)))*(-8*ve mu (r•w.1-y)+Vn (ve mu) (r•w.1))+x^2*ve mu (r•w.1-y)+(-x^2/9)*Vn (ve mu) (r•w.1)+en p x l g t b (bb p 0 i+c)) fun w => by unfold en; /-> w : ↑S2  ⊢ (long) -/ ring]
  --> ⊢ (av fun w => t * x ^ 2 * (-8 * ve mu (r • ↑w - y) + Vn (ve mu) (r • ↑w)) ^ 2 + -2 * t * x * (l + x * (kap p + bb p 0 i + c)) * (-8 * ve mu (r • ↑w - y) + Vn (ve mu) (r • ↑w)) + x ^ 2 * ve mu (r • ↑w - y) + -x ^ 2 / 9 * Vn (ve mu) (r • ↑w) + en p x l g t b (bb p 0 i + c)) ≤ …
  simp (disch := fun_prop) only [av_add,av_mul,av_c] at S ⊢
  --> S : … - ((-8 * av fun w => ve mu (r • ↑w - y)) + av fun w => Vn (ve mu) (r • ↑w)) ^ 2 ≤ …
  --> ⊢ (((t * x ^ 2 * av fun w => …) + … * ((-8 * av fun w => ve mu (r • ↑w - y)) + av fun w => Vn (ve mu) (r • ↑w)) + x ^ 2 * av fun w => ve mu (r • ↑w - y)) + -x ^ 2 / 9 * av fun w => Vn (ve mu) (r • ↑w)) + en p x l g t b (bb p 0 i + c) ≤ …
  have j1 := J.l; have j2 := J.u; have v1 := V.l; have v2 := V.u
  --> j1 : JL (idx y) i ≤ av fun w => ve mu (r • ↑w - y)
  --> j2 : (av fun w => ve mu (r • ↑w - y)) ≤ JU (idx y) i;  v1 : VL i ≤ av fun w => Vn (ve mu) (r • ↑w)
  --> v2 : (av fun w => Vn (ve mu) (r • ↑w)) ≤ VU i
  generalize av (fun w => ve mu (r•w.1-y)) = j at *; generalize av (fun w => Vn (ve mu) (r•w.1)) = v at *
  --> j : ℝ;  j1 : JL (idx y) i ≤ j;  j2 : j ≤ JU (idx y) i;  v : ℝ;  v1 : VL i ≤ v;  v2 : v ≤ VU i
  --> S : … - (-8 * j + v) ^ 2 ≤ …
  --> ⊢ … + … * (-8 * j + v) + x ^ 2 * j + -x ^ 2 / 9 * v + en p x l g t b (bb p 0 i + c) ≤ …
  have A := (abs_le.1 (X.mul (L.add (X.mul (Nr.c (kap p+b+(9*JU (idx y) i-VL i))))))).2
  --> A : x * (l + x * (kap p + b + (9 * JU (idx y) i - VL i))) - F0 p i * (L0 p i + F0 p i * (kap p + b + (9 * JU (idx y) i - VL i))) ≤ mr (F0 p i) (G0 p i) (L0 p i + F0 p i * (kap p + b + (9 * JU (idx y) i - VL i))) (L1 p i + mr (F0 p i) (G0 p i) (kap p + b + (9 * JU (idx y) i - VL i)) 0)
  have B := (L.add (X.mul ((Nr.c (kap p+bb p 0 i+c)).add (Nr.iv (x := 8*j-v) (a := 8*JL (idx y) i-VU i) (b := 8*JU (idx y) i-VL i) (by linarith) (by linarith))))).sq
  --> B : (l + x * (kap p + bb p 0 i + c + (8 * j - v))) ^ 2 ≤ (|L0 p i + F0 p i * (kap p + bb p 0 i + c + (8 * JU (idx y) i - VL i + (8 * JL (idx y) i - VU i)) / 2)| + (L1 p i + mr (F0 p i) (G0 p i) (kap p + bb p 0 i + c + (8 * JU (idx y) i - VL i + (8 * JL (idx y) i - VU i)) / 2) (0 + (8 * JU (idx y) i - VL i - (8 * JL (idx y) i - VU i)) / 2))) ^ 2
  have C : x^2 ≤ QU p i := X.sq
  obtain ⟨_,_,_⟩ := H.2.2.1
  --> left✝¹ : 0 < NW;  left✝ : 0 ≤ m2;  right✝ : 0 ≤ m4 - 9 * m2 ^ 2 / ↑NW
  have k1 : 0 ≤ kap p := by unfold kap; /-> ⊢ 0 ≤ (Real.pi / Numerics.box p) ^ 2 * 3 * m2 / ↑NW / 2 -/ positivity
  have k2 : 0 ≤ kap2 p := by unfold kap2; /-> ⊢ 0 ≤ (Real.pi / Numerics.box p) ^ 4 * (m4 - 9 * m2 ^ 2 / ↑NW) / ↑NW / 4 -/ positivity
  rw [zero_add] at B; rw [show |(-8:ℝ)| = 8 by norm_num] at S
  --> S : … ≤ (8 * JS (idx y) i e + VS i) ^ 2;  B : … ≤ (… + (L1 p i + mr (F0 p i) (G0 p i) … (… / 2))) ^ 2
  simp only [cell,en,SQ]
  linear_combination A/9+t*(B+x^2*S+((8*JS (idx y) i e+VS i)^2+kap2 p)*C+2*kap p/3*G)+x^2*j2+x^2/9*v1
lemma spike {f : ℝ → ℝ} {a b c k y d : ℝ} (a0 : 0 ≤ a) (l : a < b) (k0 : 0 ≤ k) (d0 : 0 ≤ d) (I : IntervalIntegrable (fun r => 4*Real.pi*r^2*f r) volume a b)
    (h : ∀ r ∈ Set.Ioo a b, f r ≤ c+k ∧ (d ≤ |r-y| → f r ≤ c)) : ∫ r in a..b, 4*Real.pi*r^2*f r ≤ 4*Real.pi*((b^3-a^3)/3)*(c+6*b^2*d/(b^3-a^3)*k) := by
  let g := (Metric.ball y d).indicator fun _ => 4*Real.pi*b^2*k
  have G : Integrable g := (integrable_indicator_iff measurableSet_ball).2 (integrableOn_const measure_ball_lt_top.ne)
  have C : IntervalIntegrable (fun r => 4*Real.pi*r^2*c) volume a b := Continuous.intervalIntegrable (by fun_prop) _ _
  refine (intervalIntegral.integral_mono_on_of_le_Ioo l.le I (C.add G.intervalIntegrable) fun r m => ?_).trans ?_
  --> r : ℝ;  m : r ∈ Set.Ioo a b  ⊢ 4 * Real.pi * r ^ 2 * f r ≤ 4 * Real.pi * r ^ 2 * c + g r
  · simp only [g,Set.indicator,Metric.mem_ball,Real.dist_eq]; split_ifs with e
    --> e : |r - y| < d  ⊢ 4 * Real.pi * r ^ 2 * f r ≤ 4 * Real.pi * r ^ 2 * c + 4 * Real.pi * b ^ 2 * k
    · linear_combination 4*Real.pi*r^2*(h r m).1+4*Real.pi*k*pow_le_pow_left₀ (a0.trans m.1.le) m.2.le 2
    --> e : ¬|r - y| < d  ⊢ 4 * Real.pi * r ^ 2 * f r ≤ 4 * Real.pi * r ^ 2 * c + 0
    · linear_combination 4*Real.pi*r^2*(h r m).2 (not_lt.1 e)
  --> ⊢ ∫ (u : ℝ) in a..b, 4 * Real.pi * u ^ 2 * c + g u ≤ …
  rw [intervalIntegral.integral_add C G.intervalIntegrable,intervalIntegral.integral_mul_const,intervalIntegral.integral_const_mul,integral_pow,intervalIntegral.integral_of_le l.le]
  --> ⊢ 4 * Real.pi * ((b ^ (2 + 1) - a ^ (2 + 1)) / (↑2 + 1)) * c + ∫ (x : ℝ) in Set.Ioc a b, g x ∂volume ≤ …
  grw [setIntegral_le_integral G (.of_forall (Set.indicator_nonneg fun _ _ => by positivity))]
  --> ⊢ … + ∫ (x : ℝ), g x ≤ …
  rw [integral_indicator_const _ measurableSet_ball,Real.volume_real_ball d0]
  --> ⊢ … + (2 * d) • (4 * Real.pi * b ^ 2 * k) ≤ …
  have : 0 < b^3-a^3 := sub_pos.2 (by gcongr)
  apply le_of_eq; simp only [smul_eq_mul,Nat.reduceAdd]; push_cast; field_simp; /-> ⊢ ((b ^ 3 - a ^ 3) * c + b ^ 2 * 2 * (2 + 1) * d * k) * 3 = (2 + 1) * ((b ^ 3 - a ^ 3) * c + b ^ 2 * d * k * 6) -/ ring
lemma radb (H : Facts) {f : Space → ℝ} (I : Integrable f) {N} (h : N < nc) {c : ℕ → ℝ → ℝ} (K : ℕ → ℝ) (y : Space) (k0 : ∀ i, 0 ≤ K i) (ce : ∀ i u v, c i (u+v) = c i u+K i*v) (z : ∀ x, R N ≤ ‖x‖ → f x = 0)
    (b : ∀ i < N, ∀ r ∈ Set.Ioo (R i) (R (i+1)), ∀ g ≤ |r-‖y‖|, av (fun w => f (r•w.1)) ≤ c i (SQ (idx y) i g)) : ∫ x, f x ≤ ∑ i ∈ range N, vol i*c i (SV (idx y) i) := by
  obtain ⟨P,e⟩ := polar I
  --> P : Integrable (fun r => 4 * Real.pi * r ^ 2 * av fun w => f (r • ↑w)) (volume.restrict (Set.Ioi 0))
  --> e : ∫ (x : ℝ) in Set.Ioi 0, (fun r => 4 * Real.pi * r ^ 2 * av fun w => f (r • ↑w)) x = ∫ (x : Space), f x
  have J (i) (k : i < N) := (intervalIntegrable_iff_integrableOn_Ioc_of_le (Rp H (k.trans h)).2.1.le).2 (IntegrableOn.mono_set P fun r l => (Rp H (k.trans h)).1.trans_lt l.1)
  --> J : ∀ i < N, IntervalIntegrable (fun r => 4 * Real.pi * r ^ 2 * av fun w => f (r • ↑w)) volume (R i) (R (i + 1))
  rw [← e,setIntegral_eq_of_subset_of_forall_diff_eq_zero (s := Set.Ioc 0 (R N)) measurableSet_Ioi Set.Ioc_subset_Ioi_self fun r k => by
    --> r : ℝ;  k : r ∈ Set.Ioi 0 \ Set.Ioc 0 (R N)  ⊢ (4 * Real.pi * r ^ 2 * av fun w => f (r • ↑w)) = 0
    rw [av_cg (g := fun _ => 0) fun w => z _ (by simpa [norm_smul] using (le_of_not_ge fun l => k.2 ⟨k.1,l⟩).trans (le_abs_self r))]; /-> ⊢ (4 * Real.pi * r ^ 2 * av fun x => 0) = 0 -/ simp,
    ← intervalIntegral.integral_of_le (Rp H h).1,← H.1.2.1,← intervalIntegral.sum_integral_adjacent_intervals J]
  --> ⊢ (∑ k ∈ range N, ∫ (x : ℝ) in R k..R (k + 1), 4 * Real.pi * x ^ 2 * av fun w => f (x • ↑w)) ≤ …
  refine sum_le_sum fun i k => ?_
  --> i : ℕ;  k : i ∈ range N
  --> ⊢ (∫ (x : ℝ) in R i..R (i + 1), 4 * Real.pi * x ^ 2 * av fun w => f (x • ↑w)) ≤ vol i * c i (SV (idx y) i)
  rw [mem_range] at k
  --> k : i < N
  obtain ⟨u,v,_⟩ := Rp H (k.trans h)
  --> u : 0 ≤ R i;  v : R i < R (i + 1);  right✝ : R i < big
  refine (spike (d := dl i) u v (mul_nonneg (k0 i) (le_max_right (SQ (idx y) i 0-SQ (idx y) i (dl i)) 0)) (by unfold dl; linarith) (J i k) fun r l => ⟨(b i k r l 0 (abs_nonneg _)).trans ?_,b i k r l _⟩).trans (le_of_eq ?_)
  --> r : ℝ;  l : r ∈ Set.Ioo (R i) (R (i + 1))
  --> ⊢ c i (SQ (idx y) i 0) ≤ c i (SQ (idx y) i (dl i)) + K i * max (SQ (idx y) i 0 - SQ (idx y) i (dl i)) 0
  · have := k0 i; grw [← le_max_left]; /-> this : 0 ≤ K i  ⊢ c i (SQ (idx y) i 0) ≤ c i (SQ (idx y) i (dl i)) + K i * (SQ (idx y) i 0 - SQ (idx y) i (dl i)) -/ rw [← ce,add_sub_cancel]
  --> ⊢ 4 * Real.pi * ((R (i + 1) ^ 3 - R i ^ 3) / 3) * (c i (SQ (idx y) i (dl i)) + 6 * R (i + 1) ^ 2 * dl i / (R (i + 1) ^ 3 - R i ^ 3) * (K i * max (SQ (idx y) i 0 - SQ (idx y) i (dl i)) 0)) = vol i * c i (SV (idx y) i)
  · simp only [SV,ce,vol]; /-> ⊢ … = 4 * Real.pi * ((R (i + 1) ^ 3 - R i ^ 3) / 3) * (c i (SQ (idx y) i (dl i)) + K i * (6 * R (i + 1) ^ 2 * dl i / (R (i + 1) ^ 3 - R i ^ 3) * max (SQ (idx y) i 0 - SQ (idx y) i (dl i)) 0)) -/ ring
lemma fam (H : Facts) {p} (h : p < NP) : Fam p (range NW ×ˢ univ) (orb p) (ch p) := by
  obtain ⟨z,b0,b1,l1,q⟩ := H.2.2.2.2.2.1 p h
  --> z : base p = 0;  b0 : 0 < Numerics.box p;  b1 : R (top p) ≤ Numerics.box p;  l1 : 0 ≤ lam1 p
  --> q : ∀ i < nc, QU p i ≤ 1
  have h' : p < NP+1 := by omega
  have T : Ts (ch p) := ⟨ch_s p,cs_iff.2 ⟨_,fun _ => chz H h⟩⟩
  have O (i) : Ts (orb p i) := T.mul (pw_s _ _ _)
  have tp := (H.2.1 p h').1
  --> tp : top p < nc
  refine ⟨O,T.c,fun x => (chb H h' x).1.sq.trans (q _ (idx_lt H x)),l1,fun g c s => ?_,fun s hs y => ?_⟩
  --> g : Space → ℝ;  c : Continuous g;  s : CS g
  --> ⊢ ∑ i ∈ range NW ×ˢ univ, (∫ (x : Space), orb p i x * g x) ^ 2 ≤ ∫ (x : Space), ch p x ^ 2 * g x ^ 2
  · have := bessel H b0 (g := fun x => ch p x*g x) (T.c.mul c) (cs_r s) fun x k => by
      --> x : Space;  k : x ∉ cube (Numerics.box p)  ⊢ ch p x * g x = 0
      rw [ch,(far H h' _).1,z,zero_mul]
      --> ⊢ R (top p) ≤ ‖x‖
      by_contra! l
      --> l : ‖x‖ < R (top p)  ⊢ False
      exact k fun j => Set.Ioo_subset_Ioc_self (abs_lt.1 ((PiLp.norm_apply_le x j).trans_lt (l.trans_le b1)))
    --> this : ∑ a ∈ range NW, ((∫ (x : Space), pw (kv (Numerics.box p) a) 1 0 x * (ch p x * g x)) ^ 2 + (∫ (x : Space), pw (kv (Numerics.box p) a) 0 1 x * (ch p x * g x)) ^ 2) ≤ (2 * Numerics.box p) ^ 3 * ∫ (x : Space), (ch p x * g x) ^ 2
    rw [← div_le_iff₀' (by positivity),sum_div] at this
    --> this : ∑ i ∈ range NW, ((∫ (x : Space), pw (kv (Numerics.box p) i) 1 0 x * (ch p x * g x)) ^ 2 + (∫ (x : Space), pw (kv (Numerics.box p) i) 0 1 x * (ch p x * g x)) ^ 2) / (2 * Numerics.box p) ^ 3 ≤ ∫ (x : Space), (ch p x * g x) ^ 2
    simp only [mul_pow (ch _ _)] at this
    --> this : … ≤ ∫ (x : Space), ch p x ^ 2 * g x ^ 2
    rw [sum_product]; refine le_of_eq_of_le (sum_congr rfl fun a _ => ?_) this
    --> a : ℕ;  x✝ : a ∈ range NW
    --> ⊢ ∑ y, (∫ (x : Space), orb p (a, y) x * g x) ^ 2 = ((∫ (x : Space), pw (kv (Numerics.box p) a) 1 0 x * (ch p x * g x)) ^ 2 + (∫ (x : Space), pw (kv (Numerics.box p) a) 0 1 x * (ch p x * g x)) ^ 2) / (2 * Numerics.box p) ^ 3
    have z : nz0 p^2 = 1/(2*box p)^3 := Real.sq_sqrt (by positivity)
    simp [orb,pw,mul_assoc,integral_const_mul,mul_pow (nz0 p),z]; ring
  --> s : ℕ;  hs : s < 2;  y : Space
  --> ⊢ 0 < stp (tt p s) y ∧ 0 ≤ stp (lam2 p s) y ∧ (∫ (x : Space), ∑ i ∈ range NW ×ˢ univ, dr p s (orb p i) x y) + (1 - ↑s) * lam1 p * ch p y ^ 2 + (3 + ↑s) / 8 * stp (lam2 p s) y ≤ -eps
  obtain ⟨t0,l2,A⟩ := H.2.2.2.2.2.2.1 _ (idx_lt H y) p h s hs
  --> t0 : 0 < tt p s (idx y);  l2 : 0 ≤ lam2 p s (idx y);  A : addv p s (idx y) ≤ -eps
  refine ⟨t0,l2,le_trans (add_le_add (add_le_add ?_ (mul_le_mul_of_nonneg_left (chb H h' y).1.sq (mul_nonneg (by interval_cases s <;> simp) l1))) le_rfl) A⟩
  --> ⊢ ∫ (x : Space), … ≤ rho p * ∑ i ∈ range (top p), vol i * cell p (idx y) i (9 * bb p s (idx y)) (8 * bb p s (idx y) + lam1 p + lam2 p s (idx y) - tt p s (idx y)) (1 / (32 * tt p s (idx y))) (SV (idx y) i)
  have I : Integrable fun x => ∑ i ∈ range NW ×ˢ univ, dr p s (orb p i) x y := integrable_finset_sum _ fun i _ => by
    --> i : ℕ × Bool;  x✝ : i ∈ range NW ×ˢ univ  ⊢ Integrable (fun x => dr p s (orb p i) x y) volume
    have := O i; have := (O i).ta; unfold dr rr; /-> this✝ : Ts (orb p i);  this : Ts (tau (orb p i))  ⊢ Integrable (fun x => orb p i x * (tau (orb p i) x + (9 * stp (bb p s) y + 9 * ve mu (x - y) - Vn (ve mu) x) * orb p i x) / 9 + stp (it p s) y * (tau (orb p i) x + (stp (bb p 0) x + 8 * ve mu (x - y) - Vn (ve mu) x + (8 * stp (bb p s) y + lam1 p + stp (lam2 p s) y - stp (tt p s) y)) * orb p i x) ^ 2) volume -/ intg
  rw [mul_sum]; simp only [mul_left_comm (rho p)]
  --> ⊢ … ≤ ∑ x ∈ range (top p), vol x * (rho p * cell p (idx y) x (9 * bb p s (idx y)) … (1 / (32 * tt p s (idx y))) (SV (idx y) x))
  refine radb H I tp (c := fun i v => rho p*cell p (idx y) i _ _ (1/(32*tt p s (idx y))) v) (fun i => rho p*(1/(32*tt p s (idx y)))*QU p i) y (fun i => by unfold rho QU; positivity) (fun i u v => by simp only [cell]; ring) (fun x k => ?_) fun i k r l g hg => ?_ <;> simp only [dr,rr,orbs H b0,ch_t,ch_g]
  --> x : Space;  k : R (top p) ≤ ‖x‖
  --> ⊢ rho p * en p (ch p x) (lpl p (‖x‖ ^ 2)) (4 * ‖x‖ ^ 2 * f1 p (‖x‖ ^ 2) ^ 2) (stp (it p s) y) (9 * stp (bb p s) y + 9 * ve mu (x - y) - Vn (ve mu) x) (stp (bb p 0) x + 8 * ve mu (x - y) - Vn (ve mu) x + (8 * stp (bb p s) y + lam1 p + stp (lam2 p s) y - stp (tt p s) y)) = 0
  · simp [ch,lpl,far H h' k,z,en]
  --> i : ℕ;  k : i < top p;  r : ℝ;  l : r ∈ Set.Ioo (R i) (R (i + 1));  g : ℝ;  hg : g ≤ |r - ‖y‖|
  --> ⊢ (long)
  obtain ⟨a,b,c⟩ := Rp H (k.trans tp)
  --> a : 0 ≤ R i;  b : R i < R (i + 1);  c : R i < big  ⊢ (long)
  have n (w : S2) : ‖r•w.1‖ = r := by simp [norm_smul,a.trans l.1.le]
  have e (w : S2) : idx (r•w.1) = i := by
    rw [idx,n,idr,Nat.findGreatest_eq_iff]; /-> ⊢ i ≤ nc - 1 ∧ (i ≠ 0 → R i ≤ r) ∧ ∀ ⦃n : ℕ⦄, i < n → n ≤ nc - 1 → ¬R n ≤ r -/ exact ⟨by omega,fun _ => l.1.le,fun j x y => (l.2.trans_le (Rm H x (by omega))).not_ge⟩
  simp only [ch,n,stp,e,av_mul,it]
  --> ⊢ (rho p * av fun w => en p (f0 p (r ^ 2)) (lpl p (r ^ 2)) (4 * r ^ 2 * f1 p (r ^ 2) ^ 2) (1 / (32 * tt p s (idx y))) (9 * bb p s (idx y) + 9 * ve mu (r • ↑w - y) - Vn (ve mu) (r • ↑w)) (bb p 0 i + 8 * ve mu (r • ↑w - y) - Vn (ve mu) (r • ↑w) + …)) ≤ rho p * cell p (idx y) i (9 * bb p s (idx y)) (8 * bb p s (idx y) + lam1 p + lam2 p s (idx y) - tt p s (idx y)) (1 / (32 * tt p s (idx y))) (SQ (idx y) i g)
  exact mul_le_mul_of_nonneg_left (cellb H y ⟨a,a.trans_lt b,c,l.1.le,fun _ => l.2.le⟩ (Rp H (by omega)).2.2 _ _ (by positivity) hg) (by unfold rho; /-> ⊢ 0 ≤ ↑NW / (2 * Numerics.box p) ^ 3 -/ positivity)
end
end
section
open MeasureTheory Numerics Finset
noncomputable section
lemma leafb {al be c0 c1 c2 c3 a b c d t h x y : ℝ} (a0 : 0 < a) (b0 : 0 ≤ b) (d0 : 0 ≤ d) (x1 : |x-t| ≤ h) (t1 : t+h ≤ 1)
    (l : √(a+b*(1-x)) ≤ y) (u : √(c+d*(1-x))+eps < big → y ≤ √(c+d*(1-x))+eps) :
    leaf al be c0 c1 c2 c3 a b c d t h ≤ al*vv y+be*ee y+(c0+x*(c1+x*(c2+x*c3))) := by
  obtain ⟨i,j⟩ := abs_le.1 x1
  --> i : -h ≤ x - t;  j : x - t ≤ h
  have h0 : 0 ≤ h := by linarith
  have p : 0 < √(a+b*(1-t-h)) := Real.sqrt_pos.2 (by nlinarith)
  have L : √(a+b*(1-t-h)) ≤ y := (Real.sqrt_le_sqrt (by linear_combination b*j)).trans l
  have m : √(c+d*(1-x)) ≤ √(c+d*(1-t+h)) := Real.sqrt_le_sqrt (by linear_combination d*i)
  have U (k : √(c+d*(1-t+h))+eps < big) : y ≤ √(c+d*(1-t+h))+eps := by linarith [u (by linarith)]
  have y0 := p.trans_le L
  --> y0 : 0 < y
  unfold leaf; rw [add_sub_assoc]; refine add_le_add (add_le_add ?_ ?_) ?_
  --> ⊢ (al * if 0 ≤ al then vL (√(c + d * (1 - t + h)) + eps) else vv √(a + b * (1 - t - h))) ≤ al * vv y
  · split_ifs with k
    --> k : 0 ≤ al  ⊢ al * vL (√(c + d * (1 - t + h)) + eps) ≤ al * vv y
    · gcongr; unfold vL; split_ifs with k; /-> k : big ≤ √(c + d * (1 - t + h)) + eps  ⊢ 0 ≤ vv y -/ exacts [(vm_pos y0).le,vm_mono mu_pos.le y0 (U (not_le.1 k))]
    --> k : ¬0 ≤ al  ⊢ al * vv √(a + b * (1 - t - h)) ≤ al * vv y
    · exact mul_le_mul_of_nonpos_left (vm_mono mu_pos.le p L) (le_of_not_ge k)
  --> ⊢ (be * if 0 ≤ be then ee √(a + b * (1 - t - h)) else eU (√(c + d * (1 - t + h)) + eps)) ≤ be * ee y
  · split_ifs with k
    --> k : 0 ≤ be  ⊢ be * ee √(a + b * (1 - t - h)) ≤ be * ee y
    · gcongr; /-> ⊢ ee √(a + b * (1 - t - h)) ≤ ee y -/ exact ee_mono p L
    --> k : ¬0 ≤ be  ⊢ be * eU (√(c + d * (1 - t + h)) + eps) ≤ be * ee y
    · exact mul_le_mul_of_nonpos_left (eU_ge y0 U) (le_of_not_ge k)
  --> ⊢ c0 + t * (c1 + t * (c2 + t * c3)) - h * (|c1 + t * (2 * c2 + 3 * c3 * t)| + h * (|c2 + 3 * c3 * t| + h * |c3|)) ≤ c0 + x * (c1 + x * (c2 + x * c3))
  · have M {a b : ℝ} (k : |a| ≤ b) : |(x-t)*a| ≤ h*b := by rw [abs_mul]; /-> ⊢ |x - t| * |a| ≤ h * b -/ gcongr
    have A (c : ℝ) {a b : ℝ} (k : |a| ≤ b) : |c+a| ≤ |c|+b := by linarith [abs_add_le c a]
    linarith [(abs_le.1 (M (A (c1+t*(2*c2+3*c3*t)) (M (A (c2+3*c3*t) (M (le_refl |c3|))))))).1]
lemma splitb {al be c0 c1 c2 c3 a b c d x : ℝ} {P : Prop} (L : ∀ t h, |x-t| ≤ h → t+h ≤ 1 → 0 ≤ leaf al be c0 c1 c2 c3 a b c d t h → P) (k) :
    ∀ t h, |x-t| ≤ h → t+h ≤ 1 → Numerics.split k al be c0 c1 c2 c3 a b c d t h = 1 → P := by
  induction k with
  --> ⊢ ∀ (t h : ℝ), |x - t| ≤ h → t + h ≤ 1 → split 0 al be c0 c1 c2 c3 a b c d t h = 1 → P
  | zero => intro t h _ _ e; rw [Numerics.split] at e; /-> t h : ℝ;  a✝¹ : |x - t| ≤ h;  a✝ : t + h ≤ 1;  e : (if 0 = 0 then 0 else if 0 ≤ leaf al be c0 c1 c2 c3 a b c d t h then 1 else if split (0 - 1) al be c0 c1 c2 c3 a b c d (t + h / 2) (h / 2) = 1 then split (0 - 1) al be c0 c1 c2 c3 a b c d (t - h / 2) (h / 2) else 0) = 1 -/ simp at e
  | succ k ih =>
    --> ih : ∀ (t h : ℝ), |x - t| ≤ h → t + h ≤ 1 → split k al be c0 c1 c2 c3 a b c d t h = 1 → P
    --> ⊢ ∀ (t h : ℝ), |x - t| ≤ h → t + h ≤ 1 → split (k + 1) al be c0 c1 c2 c3 a b c d t h = 1 → P
    intro t h i j e; rw [Numerics.split,if_neg (by omega),Nat.add_sub_cancel] at e
    --> t h : ℝ;  i : |x - t| ≤ h;  j : t + h ≤ 1
    --> e : (if 0 ≤ leaf al be c0 c1 c2 c3 a b c d t h then 1 else if split k al be c0 c1 c2 c3 a b c d (t + h / 2) (h / 2) = 1 then split k al be c0 c1 c2 c3 a b c d (t - h / 2) (h / 2) else 0) = 1
    obtain ⟨_,_⟩ := abs_le.1 i
    --> left✝ : -h ≤ x - t;  right✝ : x - t ≤ h
    split_ifs at e with u v
    --> u : 0 ≤ leaf al be c0 c1 c2 c3 a b c d t h;  e : 1 = 1
    · exact L t h i j u
    --> u : ¬0 ≤ leaf al be c0 c1 c2 c3 a b c d t h
    --> v : split k al be c0 c1 c2 c3 a b c d (t + h / 2) (h / 2) = 1
    --> e : split k al be c0 c1 c2 c3 a b c d (t - h / 2) (h / 2) = 1
    rcases le_total x t with l|l
    --> l : x ≤ t
    · exact ih _ _ (abs_le.2 ⟨by linarith,by linarith⟩) (by linarith) e
    --> l : t ≤ x
    · exact ih _ _ (abs_le.2 ⟨by linarith,by linarith⟩) (by linarith) v
def ca (x y : Space) := dt (dir y) (dir x)
lemma ca_s (x y) : ca x y = ca y x := real_inner_comm _ _
def ew (x : Space) := ve mu x-ve 0 x+mu
lemma chkb {al be k0 k1 k2 k3 a b c d} {x y : Space} (I : In a b ‖x‖) (J : In c d ‖y‖) (h : chk al be k0 k1 k2 k3 a b c d = 1) :
    0 ≤ al*ve mu (x-y)+be*ew (x-y)+k0+k1*ca x y+k2*((3*ca x y^2-1)/2)+k3*((5*ca x y^3-3*ca x y)/2) := by
  have m : ca x y ∈ _ := dt_m _ _
  --> m : ca x y ∈ Set.Icc (-1) 1
  have e := de_eq ‖x‖ ‖y‖ (dir y) (dir x)
  --> e : de (‖x‖ • ↑(dir x) - ‖y‖ • ↑(dir y)) = √((‖x‖ - ‖y‖) ^ 2 + eps ^ 2 + 2 * ‖x‖ * ‖y‖ * (1 - dt (dir y) (dir x)))
  rw [dir_e,dir_e,← ca] at e
  --> e : de (x - y) = √((‖x‖ - ‖y‖) ^ 2 + eps ^ 2 + 2 * ‖x‖ * ‖y‖ * (1 - ca x y))
  have ep := eps_pos; have := I.p; have := J.p; have := I.q; have := J.q; have t0 := sub_nonneg.2 m.2
  --> ep : 0 < eps;  this✝² : 0 ≤ a;  this✝¹ : 0 ≤ c;  this✝ : 0 < b;  this : 0 < d;  t0 : 0 ≤ 1 - ca x y
  refine splitb (x := ca x y) (fun t h i j l => (l.trans (leafb (y := de (x-y)) (by positivity) (by positivity) (by positivity) i j ?_ ?_)).trans_eq (by simp [ew,ee,ve,vm,vv]; ring)) 40 0 1 (by rw [sub_zero]; exact abs_le.2 m) (by simp) h
  --> t h : ℝ;  i : |ca x y - t| ≤ h;  j : t + h ≤ 1
  --> l : 0 ≤ leaf al be (k0 - k2 / 2) (k1 - 3 * k3 / 2) (3 * k2 / 2) (5 * k3 / 2) (gap a b c d ^ 2 + eps ^ 2) (2 * a * c) (if big ≤ max b d then big ^ 2 else max (b - c) (d - a) ^ 2) (2 * b * d) t h
  --> ⊢ √(gap a b c d ^ 2 + eps ^ 2 + 2 * a * c * (1 - ca x y)) ≤ de (x - y)
  · rw [e,← sq_abs (‖x‖-_)]; have : 0 ≤ gap a b c d := le_max_left _ _
    --> ⊢ … ≤ √(|‖x‖ - ‖y‖| ^ 2 + eps ^ 2 + 2 * ‖x‖ * ‖y‖ * (1 - ca x y))
    gcongr √(?_^2+_+2*?_*?_*_); /-> ⊢ gap a b c d ≤ |‖x‖ - ‖y‖| -/ exacts [I.gp J,I.l,J.l]
  --> t h : ℝ;  i : |ca x y - t| ≤ h;  j : t + h ≤ 1
  --> l : 0 ≤ leaf al be (k0 - k2 / 2) (k1 - 3 * k3 / 2) (3 * k2 / 2) (5 * k3 / 2) (gap a b c d ^ 2 + eps ^ 2) (2 * a * c) (if big ≤ max b d then big ^ 2 else max (b - c) (d - a) ^ 2) (2 * b * d) t h
  --> ⊢ √((if big ≤ max b d then big ^ 2 else max (b - c) (d - a) ^ 2) + 2 * b * d * (1 - ca x y)) + eps < big → de (x - y) ≤ √((if big ≤ max b d then big ^ 2 else max (b - c) (d - a) ^ 2) + 2 * b * d * (1 - ca x y)) + eps
  split_ifs with k <;> intro l
  --> k : big ≤ max b d;  l : √(big ^ 2 + 2 * b * d * (1 - ca x y)) + eps < big
  --> ⊢ de (x - y) ≤ √(big ^ 2 + 2 * b * d * (1 - ca x y)) + eps
  · linarith [Real.le_sqrt_of_sq_le (le_add_of_nonneg_right (a := big^2) (by positivity : 0 ≤ 2*b*d*(1-ca x y)))]
  --> k : ¬big ≤ max b d;  l : √(max (b - c) (d - a) ^ 2 + 2 * b * d * (1 - ca x y)) + eps < big
  --> ⊢ de (x - y) ≤ √(max (b - c) (d - a) ^ 2 + 2 * b * d * (1 - ca x y)) + eps
  obtain ⟨k1,k2⟩ := max_lt_iff.1 (not_le.1 k)
  --> h✝ : chk al be k0 k1✝ k2✝ k3 a b c d = 1
  --> l✝ : 0 ≤ leaf al be (k0 - k2✝ / 2) (k1✝ - 3 * k3 / 2) (3 * k2✝ / 2) (5 * k3 / 2) (gap a b c d ^ 2 + eps ^ 2) (2 * a * c) (if big ≤ max b d then big ^ 2 else max (b - c) (d - a) ^ 2) (2 * b * d) t h
  --> k1 : b < big;  k2 : d < big
  have u := I.u k1; have v := J.u k2
  --> u : ‖x‖ ≤ b;  v : ‖y‖ ≤ d
  have A : (‖x‖-‖y‖)^2 ≤ max (b-c) (d-a)^2 := sq_le_sq' (by linarith [I.l,le_max_right (b-c) (d-a)]) (by linarith [J.l,le_max_left (b-c) (d-a)])
  have B : 2*‖x‖*‖y‖*(1-ca x y) ≤ 2*b*d*(1-ca x y) := by gcongr
  rw [e,Real.sqrt_le_iff,add_sq,Real.sq_sqrt (by positivity)]
  --> ⊢ 0 ≤ … ∧ (‖x‖ - ‖y‖) ^ 2 + eps ^ 2 + 2 * ‖x‖ * ‖y‖ * (1 - ca x y) ≤ max (b - c) (d - a) ^ 2 + 2 * b * d * (1 - ca x y) + 2 * √(max (b - c) (d - a) ^ 2 + 2 * b * d * (1 - ca x y)) * eps + eps ^ 2
  exact ⟨by positivity,by linarith [mul_nonneg ep.le (Real.sqrt_nonneg (max (b-c) (d-a)^2+2*b*d*(1-ca x y)))]⟩
lemma gram {ι κ : Type} [Fintype ι] [Fintype κ] (w l) (a : ι → ℕ) (f : ι → κ → ℝ) : 0 ≤ ∑ i, ∑ j, KK w l (a i) (a j)*∑ k, f i k*f j k := by
  have : 0 ≤ ∑ p ∈ range NF ×ˢ univ, (∑ i, fe w l (a i) p.1*f i p.2)^2 := by positivity
  simp only [sq,sum_mul_sum,sum_comm (s := range NF ×ˢ univ)] at this
  --> this : 0 ≤ ∑ x, ∑ y, ∑ x_1 ∈ range NF ×ˢ univ, fe w l (a x) x_1.1 * f x x_1.2 * (fe w l (a y) x_1.1 * f y x_1.2)
  simp only [sum_product] at this
  --> this : 0 ≤ ∑ x, ∑ x_1, ∑ x_2 ∈ range NF, ∑ x_3, fe w l (a x) x_2 * f x x_3 * (fe w l (a x_1) x_2 * f x_1 x_3)
  simpa only [KK,sum_mul_sum,mul_mul_mul_comm (fe _ _ _ _) (f _ _)] using this
lemma legp {ι : Type} [Fintype ι] (w) (a : ι → ℕ) (q : ι → ℝ) (x : ι → Space) : 0 ≤ ∑ i, ∑ j, q i*q j*leg w (a i) (a j) (ca (x i) (x j)) := by
  let u (i) : Space := dir (x i)
  let d (a b : Fin 3) : ℝ := if a=b then 1 else 0
  have h0 := gram w 0 a fun i (_ : Unit) => q i
  --> h0 : 0 ≤ ∑ i, ∑ j, KK w 0 (a i) (a j) * ∑ k, q i * q j
  have h1 := gram w 1 a fun i k => q i*u i k
  --> h1 : 0 ≤ ∑ i, ∑ j, KK w 1 (a i) (a j) * ∑ k, q i * (u i).ofLp k * (q j * (u j).ofLp k)
  have h2 := gram w 2 a fun i (k : Fin 3 × Fin 3) => q i*(u i k.1*u i k.2-‖u i‖^2*d k.1 k.2/3)
  --> h2 : 0 ≤ ∑ i, ∑ j, KK w 2 (a i) (a j) * ∑ k, q i * ((u i).ofLp k.1 * (u i).ofLp k.2 - ‖u i‖ ^ 2 * d k.1 k.2 / 3) * (q j * ((u j).ofLp k.1 * (u j).ofLp k.2 - ‖u j‖ ^ 2 * d k.1 k.2 / 3))
  have h3 := gram w 3 a fun i (k : Fin 3 × Fin 3 × Fin 3) => q i*(u i k.1*u i k.2.1*u i k.2.2-‖u i‖^2*(d k.1 k.2.1*u i k.2.2+d k.1 k.2.2*u i k.2.1+d k.2.1 k.2.2*u i k.1)/5)
  --> h3 : 0 ≤ ∑ i, ∑ j, KK w 3 (a i) (a j) * ∑ k, q i * ((u i).ofLp k.1 * (u i).ofLp k.2.1 * (u i).ofLp k.2.2 - ‖u i‖ ^ 2 * (d k.1 k.2.1 * (u i).ofLp k.2.2 + d k.1 k.2.2 * (u i).ofLp k.2.1 + d k.2.1 k.2.2 * (u i).ofLp k.1) / 5) * (q j * ((u j).ofLp k.1 * (u j).ofLp k.2.1 * (u j).ofLp k.2.2 - ‖u j‖ ^ 2 * (d k.1 k.2.1 * (u j).ofLp k.2.2 + d k.1 k.2.2 * (u j).ofLp k.2.1 + d k.2.1 k.2.2 * (u j).ofLp k.1) / 5))
  have := add_nonneg (add_nonneg h0 h1) (add_nonneg (mul_nonneg h2 (by norm_num : (0:ℝ) ≤ 3/2)) (mul_nonneg h3 (by norm_num : (0:ℝ) ≤ 5/2)))
  simp only [sum_mul,← sum_add_distrib] at this
  refine this.trans_eq (sum_congr rfl fun i _ => sum_congr rfl fun j _ => ?_)
  --> i : ι;  x✝¹ : i ∈ univ;  j : ι;  x✝ : j ∈ univ  ⊢ (long)
  have e (t : ℝ) : 3*t^2-1 = 3*t^2-‖u i‖^2*‖u j‖^2 ∧ 5*t^3-3*t = 5*t^3-3*t*‖u i‖^2*‖u j‖^2 := by simp [u]
  rw [leg,(e _).1,(e _).2,show ca (x i) (x j) = _ from ip3 (u j) (u i)]
  simp only [Fintype.sum_prod_type,Fin.sum_univ_three,nsq]; simp [d]; ring
lemma KKs (w l i j) : KK w l i j = KK w l j i := by simp only [KK,mul_comm]
lemma om0 (w) : 0 ≤ om w := by unfold om; split <;> simp
def PF (w s : ℕ) (x y : Space) := om w*ch NP x^2*(BB (idx x) s (idx y)+ve mu (x-y))+sg w*ew (x-y)/2-uu w s (idx x)
def PK (w s : ℕ) (x y : Space) := leg w (idx x) (idx y) (ca x y)+(1-2*s)*KK w 4 (idx x) (idx y)
lemma pairb (H : Facts) {w s} (hw : w < 2) (hs : s < 2) (x y) : PK w s x y ≤ PF w s x y+PF w s y x := by
  wlog l : idx y ≤ idx x
  --> this : Facts → ∀ {w s : ℕ}, w < 2 → s < 2 → ∀ (x y : Space), idx y ≤ idx x → PK w s x y ≤ PF w s x y + PF w s y x
  --> l : ¬idx y ≤ idx x
  · have := this H hw hs y x (by omega)
    --> this : PK w s y x ≤ PF w s y x + PF w s x y
    simp only [PK,leg,ca_s y,KKs _ _ (idx y)] at this ⊢; linarith
  --> l : idx y ≤ idx x
  have c := chkb (inI H x) (inI H y) (H.2.2.2.2.2.2.2.2.1 _ (idx_lt H x) w hw _ (Nat.lt_succ_of_le l))
  --> c : 0 ≤ om w * (PL (idx x) + PL (idx y)) * ve mu (x - y) + sg w * ew (x - y) + (min (YY w 0 (idx x) (idx y)) (YY w 1 (idx x) (idx y)) - KK w 0 (idx x) (idx y)) + -KK w 1 (idx x) (idx y) * ca x y + -KK w 2 (idx x) (idx y) * ((3 * ca x y ^ 2 - 1) / 2) + -KK w 3 (idx x) (idx y) * ((5 * ca x y ^ 3 - 3 * ca x y) / 2)
  have o := om0 w
  --> o : 0 ≤ om w
  have N (x) := (chb H (Nat.lt_succ_self NP) x).1
  --> N : ∀ (x : Space), Nr (ch NP x) (F0 NP (idx x)) (G0 NP (idx x))
  have L (x) : QL NP (idx x) ≤ ch NP x^2 := by rw [← sq_abs]; /-> ⊢ QL NP (idx x) ≤ |ch NP x| ^ 2 -/ exact pow_le_pow_left₀ (le_max_right _ _) (max_le (by linarith [(abs_le.1 (N x)).1,le_abs_self (ch NP x)]) (abs_nonneg _)) 2
  have P (x) : PL (idx x) ≤ ch NP x^2 := by unfold PL; split; /-> h✝ : QL NP (idx x) ≤ eps  ⊢ 0 ≤ ch NP x ^ 2 -/ exacts [sq_nonneg _,L x]
  have X (x j) : XX w s (idx x) j ≤ om w*(ch NP x^2*BB (idx x) s j)-uu w s (idx x) := by
    simp only [XX]; gcongr _*?_-_
    --> ⊢ min (QL NP (idx x) * BB (idx x) s j) (QU NP (idx x) * BB (idx x) s j) ≤ ch NP x ^ 2 * BB (idx x) s j
    rcases le_total 0 (BB (idx x) s j) with h|h
    --> h : 0 ≤ BB (idx x) s j
    exacts [min_le_of_left_le (mul_le_mul_of_nonneg_right (L x) h),min_le_of_right_le (mul_le_mul_of_nonpos_right (N x).sq h)]
  have Y : min (YY w 0 (idx x) (idx y)) (YY w 1 (idx x) (idx y)) ≤ YY w s (idx x) (idx y) := by interval_cases s <;> simp
  have v : 0 < ve mu (x-y) := vm_pos (de_pos _)
  simp only [PK,PF,leg,YY,ew,ve_sym _ y x] at c Y ⊢
  --> c : 0 ≤ … + sg w * (ve mu (x - y) - ve 0 (x - y) + mu) + (min (XX w 0 (idx x) (idx y) + XX w 0 (idx y) (idx x) - (1 - 2 * ↑0) * KK w 4 (idx x) (idx y)) (XX w 1 (idx x) (idx y) + XX w 1 (idx y) (idx x) - (1 - 2 * ↑1) * KK w 4 (idx x) (idx y)) - KK w 0 (idx x) (idx y)) + -KK w 1 (idx x) (idx y) * ca x y + … + …
  --> Y : min (XX w 0 (idx x) (idx y) + XX w 0 (idx y) (idx x) - (1 - 2 * ↑0) * KK w 4 (idx x) (idx y)) (XX w 1 (idx x) (idx y) + XX w 1 (idx y) (idx x) - (1 - 2 * ↑1) * KK w 4 (idx x) (idx y)) ≤ XX w s (idx x) (idx y) + XX w s (idx y) (idx x) - (1 - 2 * ↑s) * KK w 4 (idx x) (idx y)
  --> ⊢ (long)
  linear_combination c+Y+X x (idx y)+X y (idx x)+om w*ve mu (x-y)*(P x+P y)
def OB (w : ℕ) (x : Space) := om w*(ch NP x^2*Vn (ve mu) x+gsq (ch NP) x/2)+sg w*(Vn (ve mu) x-Vn (ve 0) x+12*mu)
lemma oneb (H : Facts) {w} (hw : w < 2) (x) : cc w+OB w x+PK w 0 x x/2 ≤ 4*uu w 0 (idx x)+5*uu w 1 (idx x)+∑ A ∈ range 5, leg w (idx x) (nc+A) (ca x (ps A)) := by
  obtain ⟨a,b,_⟩ := H.2.2.2.2.2.2.2.2.2
  --> a : ∀ i < nc, ∀ w < 2, ∀ A < 5, chk (-Z A * om w * (QU NP i + eta)) (-Z A * sg w) (KK w 0 i (nc + A) - uu w (2 + A) i) (KK w 1 i (nc + A)) (KK w 2 i (nc + A)) (KK w 3 i (nc + A)) (R i) (R (i + 1)) (RA A) (RA A) = 1
  --> b : ∀ i < nc, ∀ w < 2, cc w ≤ 4 * uu w 0 i + 5 * uu w 1 i + ∑ A ∈ range 5, uu w (2 + A) i - om w * GG NP i / 2 - (∑ l ∈ range 5, KK w l i i) / 2
  --> right✝ : (0.1673400 ≤ lower ∧ upper < 0.1778411) ∧ True
  obtain ⟨N,G⟩ := chb H (Nat.lt_succ_self NP) x
  --> N : Nr (ch NP x) (F0 NP (idx x)) (G0 NP (idx x));  G : gsq (ch NP) x ≤ GG NP (idx x)
  have o := om0 w
  --> o : 0 ≤ om w
  have q : ch NP x^2 ≤ QU NP (idx x)+eta := le_add_of_le_of_nonneg N.sq eta_pos.le
  have c (A) (h : A ∈ range 5) : uu w (2+A) (idx x)+Z A*(om w*ch NP x^2*ve mu (x-ps A)+sg w*ew (x-ps A)) ≤ leg w (idx x) (nc+A) (ca x (ps A)) := by
    have v : 0 < ve mu (x-ps A) := vm_pos (de_pos _)
    have := Zp A
    --> this : 0 ≤ Z A
    unfold leg; /-> ⊢ … ≤ KK w 0 (idx x) (nc + A) + KK w 1 (idx x) (nc + A) * ca x (ps A) + KK w 2 (idx x) (nc + A) * ((3 * ca x (ps A) ^ 2 - 1) / 2) + KK w 3 (idx x) (nc + A) * ((5 * ca x (ps A) ^ 3 - 3 * ca x (ps A)) / 2) -/ linear_combination chkb (inI H x) (inA A) (a _ (idx_lt H x) w hw A (mem_range.1 h))+Z A*om w*ve mu (x-ps A)*q
  replace c := sum_le_sum c
  --> c : ∑ i ∈ range 5, (uu w (2 + i) (idx x) + Z i * (om w * ch NP x ^ 2 * ve mu (x - ps i) + sg w * ew (x - ps i))) ≤ ∑ i ∈ range 5, leg w (idx x) (nc + i) (ca x (ps i))
  replace b := b _ (idx_lt H x) w hw
  --> b : cc w ≤ 4 * uu w 0 (idx x) + 5 * uu w 1 (idx x) + ∑ A ∈ range 5, uu w (2 + A) (idx x) - om w * GG NP (idx x) / 2 - (∑ l ∈ range 5, KK w l (idx x) (idx x)) / 2
  rw [PK,show ca x x = 1 by simp [ca,dt],leg]
  --> ⊢ cc w + OB w x + (KK w 0 (idx x) (idx x) + KK w 1 (idx x) (idx x) * 1 + KK w 2 (idx x) (idx x) * ((3 * 1 ^ 2 - 1) / 2) + KK w 3 (idx x) (idx x) * ((5 * 1 ^ 3 - 3 * 1) / 2) + (1 - 2 * ↑0) * KK w 4 (idx x) (idx x)) / 2 ≤ …
  simp [OB,Vn,sum_range_succ,Z,ew] at b c ⊢
  --> b : cc w ≤ … + (uu w 2 (idx x) + uu w 3 (idx x) + uu w 4 (idx x) + uu w 5 (idx x) + uu w 6 (idx x)) - om w * GG NP (idx x) / 2 - (KK w 0 (idx x) (idx x) + KK w 1 (idx x) (idx x) + KK w 2 (idx x) (idx x) + KK w 3 (idx x) (idx x) + KK w 4 (idx x) (idx x)) / 2
  --> ⊢ (long)
  linear_combination b+c+om w/2*G
def ss (i j : Fin 10) : ℕ := if (i.val < 5 ↔ j.val < 5) then 0 else 1
lemma ss1 : ∀ i (k : Fin 9), ss i (pm i k.succ) = sp k := by decide +kernel
lemma cls (H : Facts) {w} (hw : w < 2) (z : Cf 10) : res w ≤ sg w*(Up (ve mu) z-Up (ve 0) z-75*mu)+om w*∑ i, Lm (ch NP) (z ∘ pm i) := by
  let F (i j) := PF w (ss i j) (z i) (z j)-PK w (ss i j) (z i) (z j)/2
  have A : 0 ≤ ∑ i, ∑ j, (F i j+F j i-if i=j then 2*F i i else 0) := sum_nonneg fun i _ => sum_nonneg fun j _ => by
    --> i : Fin 10;  x✝¹ : i ∈ univ;  j : Fin 10;  x✝ : j ∈ univ
    --> ⊢ 0 ≤ F i j + F j i - if i = j then 2 * F i i else 0
    split_ifs with e
    --> e : i = j  ⊢ 0 ≤ F i j + F j i - 2 * F i i
    · rw [e]; /-> ⊢ 0 ≤ F j j + F j j - 2 * F j j -/ linarith
    --> e : ¬i = j  ⊢ 0 ≤ F i j + F j i - 0
    have s : ss j i = ss i j := by simp only [ss,Iff.comm]
    have l : ss i j < 2 := by unfold ss; /-> ⊢ (if ↑i < 5 ↔ ↑j < 5 then 0 else 1) < 2 -/ split <;> omega
    simp only [F,s]; /-> ⊢ 0 ≤ PF w (ss i j) (z i) (z j) - PK w (ss i j) (z i) (z j) / 2 + (PF w (ss i j) (z j) (z i) - PK w (ss i j) (z j) (z i) / 2) - 0 -/ linarith [pairb H hw l (z i) (z j),pairb H hw l (z j) (z i)]
  simp only [sum_sub_distrib,sum_add_distrib,sum_ite_eq,mem_univ,if_true,← mul_sum] at A
  --> A : 0 ≤ ∑ x, ∑ x_1, F x x_1 + ∑ x, ∑ x_1, F x_1 x - 2 * ∑ i, F i i
  rw [sum_comm (f := fun i j => F j i)] at A
  --> A : 0 ≤ ∑ x, ∑ x_1, F x x_1 + ∑ y, ∑ x, F y x - 2 * ∑ i, F i i
  have B (i) : cc w+(∑ j, F i j)-F i i+(∑ j, PK w (ss i j) (z i) (z j))/2 ≤ (∑ A ∈ range 5, leg w (idx (z i)) (nc+A) (ca (z i) (ps A)))+om w*Lm (ch NP) (z ∘ pm i)+sg w*(((∑ j, ew (z i-z j))-ew 0)/2-(Vn (ve mu) (z i)-Vn (ve 0) (z i)+12*mu)) := by
    have e (f : Fin 10 → ℝ) : ∑ j, f j = f i+∑ k : Fin 9, f (pm i k.succ) := by rw [← Equiv.sum_comp (pm i),Fin.sum_univ_succ,pm0]
    have b (x X) : Bx x X = ∑ k, BB (idx x) (sp k) (idx (X k)) := by simp only [Bx,Bp,BB,stp,mul_sum]; /-> ⊢ ∑ p ∈ range NP, ∑ i, theta (idx x) p / ths (idx x) * bb p (sp i) (idx (X i)) = ∑ k, ∑ p ∈ range NP, theta (idx x) p / ths (idx x) * bb p (sp k) (idx (X k)) -/ exact sum_comm
    have u : ∑ k, uu w (sp k) (idx (z i)) = 4*uu w 0 (idx (z i))+5*uu w 1 (idx (z i)) := by simp [Fin.sum_univ_succ,sp]; /-> ⊢ uu w 0 (idx (z i)) + (uu w 0 (idx (z i)) + (uu w 0 (idx (z i)) + (uu w 0 (idx (z i)) + (uu w 1 (idx (z i)) + (uu w 1 (idx (z i)) + (uu w 1 (idx (z i)) + (uu w 1 (idx (z i)) + uu w 1 (idx (z i))))))))) = … -/ ring
    have o := oneb H hw (z i)
    --> o : cc w + OB w (z i) + PK w 0 (z i) (z i) / 2 ≤ 4 * uu w 0 (idx (z i)) + 5 * uu w 1 (idx (z i)) + ∑ A ∈ range 5, leg w (idx (z i)) (nc + A) (ca (z i) (ps A))
    simp only [e]
    --> ⊢ cc w + (F i i + ∑ k, F i ((pm i) k.succ)) - F i i + (PK w (ss i i) (z i) (z i) + ∑ k, PK w (ss i ((pm i) k.succ)) (z i) (z ((pm i) k.succ))) / 2 ≤ … + sg w * ((ew (z i - z i) + ∑ k, ew (z i - z ((pm i) k.succ)) - ew 0) / 2 - …)
    simp only [F,ss1,show ss i i = 0 by simp [ss],PF,Lm,b,tl,Function.comp,pm0,sum_sub_distrib,sum_add_distrib,← mul_sum,← sum_div,u,sub_self,OB] at o ⊢
    --> o : cc w + (om w * (ch NP (z i) ^ 2 * Vn (ve mu) (z i) + gsq (ch NP) (z i) / 2) + sg w * (Vn (ve mu) (z i) - Vn (ve 0) (z i) + 12 * mu)) + PK w 0 (z i) (z i) / 2 ≤ …
    --> ⊢ (long)
    linarith
  replace B := sum_le_sum (s := univ) fun i _ => B i
  --> B : ∑ i, (cc w + ∑ j, F i j - F i i + …) ≤ ∑ i, (… + …)
  have C := legp (ι := Fin 10 ⊕ Fin 5) w (Sum.elim (fun i => idx (z i)) fun A => nc+A) (Sum.elim (fun _ => 1) fun _ => -1) (Sum.elim z fun A => ps A)
  --> C : 0 ≤ ∑ i, ∑ j, Sum.elim (fun x => 1) (fun x => -1) i * Sum.elim (fun x => 1) (fun x => -1) j * leg w (Sum.elim (fun i => idx (z i)) (fun A => nc + ↑A) i) (Sum.elim (fun i => idx (z i)) (fun A => nc + ↑A) j) (ca (Sum.elim z (fun A => ps ↑A) i) (Sum.elim z (fun A => ps ↑A) j))
  have S : 0 ≤ ∑ i, ∑ j, (1-2*(ss i j:ℝ))*KK w 4 (idx (z i)) (idx (z j)) := (gram w 4 (fun i => idx (z i)) fun i (_ : Unit) => if i.val < 5 then 1 else -1).trans_eq (sum_congr rfl fun i _ => sum_congr rfl fun j _ => by
    --> i : Fin 10;  x✝¹ : i ∈ univ;  j : Fin 10;  x✝ : j ∈ univ
    --> ⊢ (KK w 4 (idx (z i)) (idx (z j)) * ∑ k, (if ↑i < 5 then 1 else -1) * if ↑j < 5 then 1 else -1) = (1 - 2 * ↑(ss i j)) * KK w 4 (idx (z i)) (idx (z j))
    by_cases a : i.val < 5 <;> by_cases b : j.val < 5 <;> simp only [ss,a,b] <;> norm_num)
  have n (A B) : (ny A*ny B+nz A*nz B)/(RA A*RA B) = ca (ps A) (ps B) := by
    rw [div_eq_iff (mul_pos (inA A).q (inA B).q).ne',mul_comm (ca _ _),mul_assoc,ca,dt,← real_inner_smul_left,← real_inner_smul_right,← psn,← psn,dir_e,dir_e,ip3]; simp [ps]; /-> ⊢ ny A * ny B + nz A * nz B = ny B * ny A + nz B * nz A -/ ring
  have t : ∑ A : Fin 5, ∑ i, leg w (nc+A) (idx (z i)) (ca (ps A) (z i)) = ∑ i, ∑ A : Fin 5, leg w (idx (z i)) (nc+A) (ca (z i) (ps A)) := by
    rw [sum_comm]; /-> ⊢ ∑ y, ∑ x, leg w (nc + ↑x) (idx (z y)) (ca (ps ↑x) (z y)) = … -/ exact sum_congr rfl fun i _ => sum_congr rfl fun A _ => by simp only [leg,ca_s (z i),KKs _ _ (idx (z i))]
  simp only [Fintype.sum_sum_type,Sum.elim_inl,Sum.elim_inr,sum_add_distrib,← mul_sum,t] at C
  --> C : 0 ≤ 1 * 1 * ∑ i, ∑ i_1, leg w (idx (z i)) (idx (z i_1)) (ca (z i) (z i_1)) + -1 * 1 * ∑ i, ∑ A, leg w (idx (z i)) (nc + ↑A) (ca (z i) (ps ↑A)) + (1 * -1 * ∑ i, ∑ i_1, leg w (idx (z i)) (nc + ↑i_1) (ca (z i) (ps ↑i_1)) + -1 * -1 * ∑ i, ∑ i_1, leg w (nc + ↑i) (nc + ↑i_1) (ca (ps ↑i) (ps ↑i_1)))
  simp only [PK,ew,sum_range,sum_sub_distrib,sum_add_distrib,← mul_sum,← sum_div,sum_const,card_univ,Fintype.card_fin,nsmul_eq_mul] at B
  simp only [res,n,sum_range,Up_eq]
  --> ⊢ 10 * cc w - (∑ i, ∑ i_1, leg w (nc + ↑i) (nc + ↑i_1) (ca (ps ↑i) (ps ↑i_1))) / 2 ≤ sg w * ((∑ i, ∑ j, ve mu (z i - z j) - ↑10 * ve mu 0) / 2 - ∑ i, Vn (ve mu) (z i) - ((∑ i, ∑ j, ve 0 (z i - z j) - ↑10 * ve 0 0) / 2 - ∑ i, Vn (ve 0) (z i)) - 75 * mu) + …
  linear_combination A/2+B+C/2+S/2
lemma bounds (H : Facts) : lower ≤ quantity ∧ quantity ≤ upper := by
  obtain ⟨E,G⟩ := exGr (n := 10) 5 (.c (Up_c mu)) (Up_b mu_pos.le)
  --> E : ℝ;  G : Gr 5 (Up (ve mu)) E
  obtain ⟨F,K⟩ := exGr (n := 10) 5 (.c (Up_c 0)) (Up_b le_rfl)
  --> F : ℝ;  K : Gr 5 (Up (ve 0)) F
  have A := mkAx (fun p h => add3 (fam H h) G) fun x => H.2.2.2.2.2.2.2.1 _ (idx_lt H x)
  --> A : Ax E
  have g0 : Bn (ch NP) := (Bn.step (fun i => |F0 NP i|+G0 NP i) id).imp fun C h x => (chb H (Nat.lt_succ_self _) x).1.ab.trans (le_of_abs_le (h x))
  have g1 (v) : Bn (D v (ch NP)) := (smD (ch_s _) v).continuous.bounded_above_of_compact_support (cs_iff.2 ⟨R (top NP),fun x h => le_of_not_ge fun l => h (by simp [ch_d,far H (Nat.lt_succ_self _) l])⟩)
  have l := lieb2 (c := res 0+75*mu) A (ch_s NP) g0 g1 G K fun z => by have := cls H two_pos z; norm_num [sg,om] at this; /-> z : Cf 10;  this : res 0 ≤ Up (ve mu) z - Up (ve 0) z - 75 * mu + ∑ i, Lm (ch NP) (z ∘ ⇑(pm i))  ⊢ res 0 + 75 * mu ≤ Up (ve mu) z - Up (ve 0) z + ∑ i, Lm (ch NP) (z ∘ ⇑(pm i)) -/ linarith
  --> l : res 0 + 75 * mu ≤ E - F
  have u := upp (c := -res 1+75*mu) G K fun z => by have := cls H one_lt_two z; norm_num [sg,om] at this; /-> z : Cf 10;  this : res 1 ≤ 75 * mu - (Up (ve mu) z - Up (ve 0) z)  ⊢ Up (ve mu) z - Up (ve 0) z ≤ -res 1 + 75 * mu -/ linarith
  --> u : E - F ≤ -res 1 + 75 * mu
  have a := abs_le.1 (reg mu_pos.le G)
  --> a : -6e-7 ≤ (screened (vm mu) 10 5 nuclei).groundEnergy - (E + screenedRepulsion (vm mu) nuclei) ∧ (screened (vm mu) 10 5 nuclei).groundEnergy - (E + screenedRepulsion (vm mu) nuclei) ≤ 6e-7
  have b := abs_le.1 (reg le_rfl K)
  --> b : -6e-7 ≤ (screened (vm 0) 10 5 nuclei).groundEnergy - (F + screenedRepulsion (vm 0) nuclei) ∧ (screened (vm 0) 10 5 nuclei).groundEnergy - (F + screenedRepulsion (vm 0) nuclei) ≤ 6e-7
  have q : quantity = (screened (vm mu) 10 5 nuclei).groundEnergy-(screened (vm 0) 10 5 nuclei).groundEnergy := by
    have e (l) : screenedRepulsion (vm 0) l = nuclearRepulsion l := by
      induction l with
      --> l : res 0 + 75 * mu ≤ E - F  ⊢ screenedRepulsion (vm 0) [] = nuclearRepulsion []
      | nil => rfl
      --> a : ℝ × Space;  ih : screenedRepulsion (vm 0) l = nuclearRepulsion l
      --> ⊢ screenedRepulsion (vm 0) (a :: l) = nuclearRepulsion (a :: l)
      | cons a l ih => simp [screenedRepulsion,nuclearRepulsion,ih,vm,div_eq_mul_inv]
    have : screened (vm 0) 10 5 nuclei = molecule 10 5 nuclei := by
      unfold screened molecule; congr 1; funext z; rw [e,add_comm]; /-> z : Fin 10 → Space  ⊢ ∑ i, (∑ j < i, vm 0 ‖z i - z j‖ - (List.map (fun n => n.1 * vm 0 ‖z i - n.2‖) nuclei).sum) + nuclearRepulsion nuclei = coulomb nuclei z + nuclearRepulsion nuclei -/ simp [coulomb,vm,div_eq_mul_inv]
    rw [this]; /-> ⊢ quantity = (screened (vm mu) 10 5 nuclei).groundEnergy - (molecule 10 5 nuclei).groundEnergy -/ rfl
  have n : screenedRepulsion (vm mu) nuclei-screenedRepulsion (vm 0) nuclei = nn := by
    have e : nuclei = [(Z 0,ps 0),(Z 1,ps 1),(Z 2,ps 2),(Z 3,ps 3),(Z 4,ps 4)] := by simp [nuclei,Z,ps,ny,nz]
    have d (A B) : ‖ps A-ps B‖ = nd A B := by rw [← Real.sqrt_sq (norm_nonneg _),nsq]; /-> ⊢ √((ps A - ps B).ofLp 0 ^ 2 + (ps A - ps B).ofLp 1 ^ 2 + (ps A - ps B).ofLp 2 ^ 2) = nd A B -/ simp [ps,nd]
    simp [e,screenedRepulsion,d,nn,sum_range_succ,vm,vv]; ring
  unfold lower upper; /-> ⊢ res 0 + 75 * mu + nn - 12e-7 ≤ quantity ∧ quantity ≤ -res 1 + 75 * mu + nn + 12e-7 -/ constructor <;> linarith [a.1,a.2,b.1,b.2]
end
end
theorem main : Facts → Claim (0.1673400) ∧ ¬Claim (0.1778411) := by
  intro H
  --> H : Facts
  obtain ⟨a,b⟩ := bounds H
  --> a : Numerics.lower ≤ quantity;  b : quantity ≤ Numerics.upper
  obtain ⟨c,d⟩ := H.2.2.2.2.2.2.2.2.2.2.2.1
  --> c : 0.1673400 ≤ Numerics.lower;  d : Numerics.upper < 0.1778411
  exact ⟨c.trans a,not_le.2 (b.trans_lt d)⟩
```
